# One negative kaon, one antiproton and three deuterons: contact: bounds proved in Lean

## Problem

I want rigorous lower and upper bounds on the contact density, the mean of δ³(r) in bohr⁻³, where r is the separation of the antiproton and any one deuteron, in the ground state of one negative kaon, one antiproton and three deuterons. The Hamiltonian is the nonrelativistic Coulomb one for point charges, with no other interaction. All the particles move, and the Lean file below gives their masses in electron masses. Each deuteron is a boson of spin 1. Any total spin is allowed: the file shares identical particles evenly among their spin projections, which loses no energy level.

## Result

The exact value is between 0 and 723587637.1.

## The claim in Lean 4

```lean
import Mathlib

open MeasureTheory

abbrev Space := EuclideanSpace ℝ (Fin 3)

/-- `N` quantum particles: their masses, their potential energy, and a condition on their wave function. -/
structure Particles (N : ℕ) where
  mass : Fin N → ℝ
  potential : (Fin N → Space) → ℝ
  Allowed : ((Fin N → Space) → ℝ) → Prop

def Particles.IsState {N : ℕ} (S : Particles N) (ψ : (Fin N → Space) → ℝ) : Prop :=
  ContDiff ℝ (⊤ : ℕ∞) ψ ∧ HasCompactSupport ψ ∧ S.Allowed ψ ∧ ∫ x, ψ x ^ 2 = 1

noncomputable def kinetic {N : ℕ} (mass : Fin N → ℝ) (ψ : (Fin N → Space) → ℝ)
    (x : Fin N → Space) : ℝ :=
  ∑ i, ∑ k, fderiv ℝ ψ x (Pi.single i (EuclideanSpace.single k 1)) ^ 2 / (2 * mass i)

noncomputable def Particles.energy {N : ℕ} (S : Particles N) (ψ : (Fin N → Space) → ℝ) : ℝ :=
  ∫ x, (kinetic S.mass ψ x + S.potential x * ψ x ^ 2)

noncomputable def Particles.groundEnergy {N : ℕ} (S : Particles N) : ℝ :=
  sInf (S.energy '' {ψ | S.IsState ψ})

/-- The Pauli principle for electrons, of which the first `up` have spin up and the rest spin down. -/
def Pauli {N : ℕ} (up : ℕ) (ψ : (Fin N → Space) → ℝ) : Prop :=
  ∀ i j : Fin N, i ≠ j → (i.val < up ↔ j.val < up) → ∀ x, ψ (x ∘ Equiv.swap i j) = -ψ x

/-- The Coulomb energy of electrons at `x`, among nuclei given as (charge, position). -/
noncomputable def coulomb {N : ℕ} (nuclei : List (ℝ × Space)) (x : Fin N → Space) : ℝ :=
  ∑ i, ((∑ j ∈ Finset.Iio i, 1 / ‖x i - x j‖) - (nuclei.map fun n => n.1 / ‖x i - n.2‖).sum)

/-- The Coulomb repulsion of the nuclei, with each pair counted once. -/
noncomputable def nuclearRepulsion : List (ℝ × Space) → ℝ
  | [] => 0
  | n :: rest => (rest.map fun m => n.1 * m.1 / ‖n.2 - m.2‖).sum + nuclearRepulsion rest

/-- `N` electrons, `up` of them with spin up, among fixed nuclei. -/
noncomputable def molecule (N up : ℕ) (nuclei : List (ℝ × Space)) : Particles N where
  mass _ := 1
  potential x := coulomb nuclei x + nuclearRepulsion nuclei
  Allowed := Pauli up

/-- The same particles, with a further condition on their wave function. -/
def Particles.restrict {N : ℕ} (S : Particles N) (P : ((Fin N → Space) → ℝ) → Prop) : Particles N :=
  { S with Allowed := fun ψ => S.Allowed ψ ∧ P ψ }

/-- The same particles, with `V` added to their potential energy. -/
def Particles.perturb {N : ℕ} (S : Particles N) (V : (Fin N → Space) → ℝ) : Particles N :=
  { S with potential := fun x => S.potential x + V x }

/-- The energy levels, by the min-max principle. They are counted from 0, with multiplicity. -/
noncomputable def Particles.level {N : ℕ} (S : Particles N) (k : ℕ) : ℝ :=
  sInf {E | ∃ ψ : Fin (k + 1) → (Fin N → Space) → ℝ, ∀ c : Fin (k + 1) → ℝ, ∑ a, c a ^ 2 = 1 →
    S.IsState (∑ a, c a • ψ a) ∧ S.energy (∑ a, c a • ψ a) ≤ E}

noncomputable def mean {N : ℕ} (f ψ : (Fin N → Space) → ℝ) : ℝ :=
  ∫ x, f x * ψ x ^ 2

/-- The value of `A` in the ground state, or its least value if there are several: the lower limit of
`A ψ` as the energy of `ψ` tends to the lowest. -/
noncomputable def Particles.groundValue {N : ℕ} (S : Particles N) (A : ((Fin N → Space) → ℝ) → ℝ) : ℝ :=
  sSup {a | ∃ ε > 0, ∀ ψ, S.IsState ψ → S.energy ψ ≤ S.groundEnergy + ε → a ≤ A ψ}

/-- Moving point charges, among any fixed nuclei. Particles with the same label are identical and have
the same spin projection. They are bosons if that label is in `bosons`, and otherwise fermions. -/
noncomputable def moving (N : ℕ) (mass charge : Fin N → ℝ) (label : Fin N → ℕ) (bosons : List ℕ)
    (fixed : List (ℝ × Space)) : Particles N where
  mass := mass
  potential x := (∑ i, ((∑ j ∈ Finset.Iio i, charge i * charge j / ‖x i - x j‖) +
    (fixed.map fun n => charge i * n.1 / ‖x i - n.2‖).sum)) + nuclearRepulsion fixed
  Allowed ψ := ∀ i j, i ≠ j → label i = label j →
    ∀ x, ψ (x ∘ Equiv.swap i j) = if label i ∈ bosons then ψ x else -ψ x

/-- The mean of δ³(xᵢ - xⱼ) in the ground state, as the limit of ever narrower normalised Gaussians. -/
noncomputable def Particles.pairContact {N : ℕ} (S : Particles N) (i j : Fin N) : ℝ :=
  Filter.limsup (fun a : ℝ => S.groundValue (mean fun x =>
    Real.sqrt (a / Real.pi) ^ 3 * Real.exp (-a * ‖x i - x j‖ ^ 2))) Filter.atTop

noncomputable def particles : Particles 5 :=
  moving 5
    (mass := ![966.1, 1836.15267, 3670.48297, 3670.48297, 3670.48297])
    (charge := ![-1, -1, 1, 1, 1])
    (label := ![0, 1, 2, 3, 4])
    (bosons := []) (fixed := [])

noncomputable def quantity : ℝ :=
  particles.pairContact 1 4

def Claim (bound : ℝ) : Prop :=
  bound ≤ quantity
```

## Numerical facts

These assertions were checked in ball arithmetic. The proof assumes them, as the proposition `Facts` about exact real numbers, with their definitions in the namespace `Numerics`. A body of `...` stands for an array in the certificate.

```python
bits = 64
# Means over two normal vectors r and r'. uu, uv and vv are twice their covariances along each axis,
# and pp, pq and qq are the inner products of their centres.
def qm_avg_inv(uu: Real, pp: Real) -> Real:
    return 2 / sqrt(pi * uu) * boys(0, pp / uu)

def qm_avg_inv_sq(uu: Real, pp: Real) -> Real:
    return 2 / uu * exp(-(pp / uu)) * boys(0, -(pp / uu))

def qm_avg_sq_div(uu: Real, uv: Real, vv: Real, pp: Real, pq: Real, qq: Real) -> Real:
    return 2 / sqrt(pi * uu) * ((qq + 3 / 2 * vv) * boys(0, pp / uu)
        - uv / uu * (2 * pq + 3 / 2 * uv) * boys(1, pp / uu) + (uv / uu) ** 2 * pp * boys(2, pp / uu))

# The check can't decide this one if r = r', or if uv is 0 after rounding errors.
def qm_avg_inv_inv(uu: Real, uv: Real, vv: Real) -> Real:
    return 4 / (pi * sqrt(uu * vv)) if uv == 0 else 4 / (pi * uv) * arcsin(uv / sqrt(uu * vv))

# Entry (i, j) after step k of Gauss-Jordan elimination, from the entries (i, j), (i, k), (k, j) and (k, k).
def qm_eliminate(k: Nat, i: Nat, j: Nat, ij: Real, ik: Real, kj: Real, kk: Real) -> Real:
    return (1 if j == k else -kj) / kk if i == k else ik / kk if j == k else ij - ik * kj / kk

def nb(z: Nat) -> Nat: ...
def gx(z: Nat, b: Nat) -> Real: ...
def fv(z: Nat, i: Nat, j: Nat, b: Nat) -> Real: ...
def hv(z: Nat, i: Nat, j: Nat, b: Nat, c: Nat) -> Real: ...
def sv(z: Nat, i: Nat, j: Nat, b: Nat, c: Nat) -> Real: ...
def mv(z: Nat, i: Nat, j: Nat, k: Nat, b: Nat) -> Real: ...
def zv(z: Nat, b: Nat) -> Real: ...
def yv(z: Nat, b: Nat) -> Real: ...
def eu() -> Real: ...
def cu() -> Real: ...
def nc() -> Nat: ...
krel = 1 / (2 * 1836.15267) + 1 / (2 * 3670.48297)
def kk(z: Nat, i: Nat) -> Real:
    return (0.5 / 966.1 if i == 0 else 0.425 / 5506.63564 if i == 1 else 0.075 / 5506.63564 if i == 4 else 0.5 / 3670.48297) if z == 0 else (0.99995 / 966.1 if i == 0 else 0.99995 / 1836.15267 if i == 1 else 0.99995 / 3670.48297)
def ty(z: Nat, i: Nat) -> Nat:
    return i if i < 2 or (z == 0 and i == 4) else 2
def chg(i: Nat) -> Real:
    return -1.0 if i < 2 else 1.0
def cc(z: Nat, i: Nat, j: Nat) -> Real:
    return real(0) if z == 0 and i * j == 4 else real(1)
def spc(z: Nat, i: Nat, j: Nat) -> Real:
    return real(1) if i == 1 and (z == 1 or j == 4) else real(0)
def nx(z: Nat, b: Nat) -> Nat:
    return b + 1 if b < nb(z) else b
def slp(z: Nat, i: Nat, j: Nat, b: Nat) -> Real:
    return (fv(z,i,j,b+1) - fv(z,i,j,b)) / (gx(z,b+1) - gx(z,b)) if b < nb(z) else 0
def fm(z: Nat, i: Nat, j: Nat, b: Nat) -> Real:
    return (fv(z,i,j,nx(z,b)) + fv(z,i,j,b)) / 2
def fe(z: Nat, i: Nat, j: Nat, b: Nat) -> Real:
    return abs(fv(z,i,j,nx(z,b)) - fv(z,i,j,b)) / 2
def hh(z: Nat, i: Nat, j: Nat, k: Nat, a: Nat, b: Nat) -> Real:
    return sum(hv(z,i,j,a,c) * hv(z,i,k,b,c) for c in range(2))
def ss(z: Nat, i: Nat, j: Nat, k: Nat, a: Nat, b: Nat) -> Real:
    return sum(sv(z,i,j,a,c) * sv(z,i,k,b,c) for c in range(3))
def vm(z: Nat, i: Nat, j: Nat, k: Nat, a: Nat, b: Nat) -> Real:
    return fm(z,i,j,a) * fm(z,i,k,b) + hh(z,i,j,k,a,b)
def vs(z: Nat, i: Nat, j: Nat, k: Nat, a: Nat, b: Nat) -> Real:
    return abs(fm(z,i,j,a)) * fe(z,i,k,b) + fe(z,i,j,a) * abs(fm(z,i,k,b)) + fe(z,i,j,a) * fe(z,i,k,b) + ss(z,i,j,k,a,b)
@table(2, nb(1) + 1)
def x2(z: Nat, a: Nat) -> Real:
    return gx(z,a) ** 2
@table(2, nb(1) + 1, nb(1) + 1)
def xi(z: Nat, a: Nat, b: Nat) -> Real:
    return 1 / (2 * gx(z,a) * gx(z,b))
def cb2(z: Nat, a: Nat, b: Nat, t: Real) -> Real:
    return max(t * xi(z,a+1,b+1), t * xi(z,a,b))
def cb(z: Nat, a: Nat, b: Nat, c: Nat, m: Real) -> Real:
    return min(abs(m), cb2(z,a,b,max(m * (x2(z,a) + x2(z,b) - x2(z,c+1)), m * (x2(z,a+1) + x2(z,b+1) - x2(z,c))))) if 0 < a and 0 < b and a < nb(z) and b < nb(z) and c < nb(z) else abs(m)
def gi(z: Nat, b: Nat) -> Nat: ...
def far(z: Nat, a: Nat, b: Nat, c: Nat) -> Nat:
    return gi(z,c) - (gi(z,a+1) + gi(z,b+1)) if a < nb(z) and b < nb(z) else 0
def tz(t: Nat) -> Nat:
    return 0 if t < 7 else 1
def ti(t: Nat) -> Nat:
    return 1 if t == 4 or t == 5 or t == 9 else 2 if t == 6 or t == 10 else 0
def tj(t: Nat) -> Nat:
    return 1 if t < 2 or t == 7 else 2
def tk(t: Nat) -> Nat:
    return 4 if t == 1 or t == 3 or t == 5 or t == 6 else 2
@table(2, 5)
def k2(z: Nat, i: Nat) -> Real:
    return 2 * kk(z,i)
def vv(z: Nat, i: Nat, j: Nat, k: Nat, a: Nat, b: Nat, s: Nat) -> Real:
    return vm(z,i,j,k,a,b) if s == 0 else vs(z,i,j,k,a,b) if s == 1 else vm(z,j,i,k,a,b) if s == 2 else vs(z,j,i,k,a,b) if s == 3 else vm(z,k,i,j,a,b) if s == 4 else vs(z,k,i,j,a,b)
@table(11, 6, nb(1) + 1, nb(1) + 1)
def vt(t: Nat, s: Nat, a: Nat, b: Nat) -> Real:
    return vv(tz(t),ti(t),tj(t),tk(t),a,b,s)
def tri(t: Nat, z: Nat, i: Nat, j: Nat, k: Nat, a: Nat, b: Nat, c: Nat) -> Real:
    return mv(z,i,j,k,a) + mv(z,i,k,j,b) + mv(z,j,k,i,c) - k2(z,i) * (cb(z,a,b,c,vt(t,0,a,b)) + vt(t,1,a,b)) - k2(z,j) * (cb(z,a,c,b,vt(t,2,a,c)) + vt(t,3,a,c)) - k2(z,k) * (cb(z,b,c,a,vt(t,4,b,c)) + vt(t,5,b,c))
# On a bin, c (f' + 2 f / r) - f^2 >= ry + rz / r.
def ry(z: Nat, i: Nat, j: Nat, b: Nat, c: Real) -> Real:
    return 3 * c * slp(z,i,j,b) - (abs(fm(z,i,j,b)) + fe(z,i,j,b)) ** 2
def rz(z: Nat, i: Nat, j: Nat, b: Nat, c: Real) -> Real:
    return 2 * c * (fv(z,i,j,b) - slp(z,i,j,b) * gx(z,b))
def lin(z: Nat, b: Nat, y: Real, w: Real) -> Real:
    return min(y * gx(z,b) + w, y * gx(z,b+1) + w if b < nb(z) else y)
def dg(z: Nat, i: Nat, j: Nat, b: Nat) -> Real:
    return kk(z,i) * (hh(z,i,j,j,b,b) + ss(z,i,j,j,b,b))
def msum(z: Nat, i: Nat, j: Nat, b: Nat) -> Real:
    return sum(real(0) if k == i or k == j else mv(z,ty(z,i),ty(z,j),ty(z,k),b) for k in range(5))
def pr(z: Nat, i: Nat, j: Nat, b: Nat, c: Real, y: Real, w: Real) -> Real:
    return lin(z,b,kk(z,i) * ry(z,i,j,b,c) + kk(z,j) * ry(z,j,i,b,c) - dg(z,i,j,b) - dg(z,j,i,b) + y, kk(z,i) * rz(z,i,j,b,c) + kk(z,j) * rz(z,j,i,b,c) + w)
def ph(b: Nat) -> Real:
    return 2 * (fm(1,3,3,b) + fe(1,3,3,b))
assert all(gx(z,0) == 0 and all(gx(z,b) < gx(z,b+1) for b in range(nb(z))) and all(gx(z,b) * 1099511627776 == real(gi(z,b)) for b in range(nb(z)+1)) for z in range(2))
assert all(j <= i or 0 <= pr(z,ty(z,i),ty(z,j),b,cc(z,i,j),spc(z,i,j) * yv(z,b) - msum(z,i,j,b),chg(i) * chg(j) + spc(z,i,j) * zv(z,b)) for z in range(2) for i in range(5) for j in range(5) for b in range(nb(z)+1))
assert all((a < nb(0) and gi(0,a+1) <= gi(1,b)) or (b < nb(1) and gi(1,b+1) <= gi(0,a)) or 0 <= lin(1,b,krel * ry(1,3,3,b,1) - eu() - yv(0,a),krel * rz(1,3,3,b,1) - zv(0,a)) for a in range(nb(0)+1) for b in range(nc()))
assert all(0 <= fv(1,3,4,b) and yv(1,b) == cu() and zv(1,b) <= 0 and 0 <= lin(1,b,-zv(1,b) - ph(b) * slp(1,3,4,b), slp(1,3,4,b) - ph(b) * (fv(1,3,4,b) - slp(1,3,4,b) * gx(1,b))) for b in range(nb(1)+1))
assert nc() <= nb(1) and all(b < nc() or fv(1,3,4,b) == 0 for b in range(nb(1)+1)) and 0 < fv(1,3,4,0) and eu() < -1
assert all(nb(tz(t)) < a or all(0 < far(tz(t),a,b,c) or 0 < far(tz(t),a,c,b) or 0 < far(tz(t),b,c,a) or 0 <= tri(t,tz(t),ti(t),tj(t),tk(t),a,b,c) for b in range(nb(tz(t))+1) for c in range(nb(tz(t))+1)) for a in range(nb(0)+nb(1)+1) for t in range(11))

def gn() -> Nat: ...
def ga(a: Nat, i: Nat, j: Nat) -> Real: ...
def gc(a: Nat) -> Real: ...
def gel(a: Nat, b: Nat) -> Real:
    @table(5, 5)
    def A0(i: Nat, j: Nat) -> Real:
        return ga(a,i,j) + ga(b,i,j)
    @table(5, 5)
    def A1(i: Nat, j: Nat) -> Real:
        return qm_eliminate(0,i,j,A0(i,j),A0(i,0),A0(0,j),A0(0,0))
    @table(5, 5)
    def A2(i: Nat, j: Nat) -> Real:
        return qm_eliminate(1,i,j,A1(i,j),A1(i,1),A1(1,j),A1(1,1))
    @table(5, 5)
    def A3(i: Nat, j: Nat) -> Real:
        return qm_eliminate(2,i,j,A2(i,j),A2(i,2),A2(2,j),A2(2,2))
    @table(5, 5)
    def A4(i: Nat, j: Nat) -> Real:
        return qm_eliminate(3,i,j,A3(i,j),A3(i,3),A3(3,j),A3(3,3))
    @table(5, 5)
    def A5(i: Nat, j: Nat) -> Real:
        return qm_eliminate(4,i,j,A4(i,j),A4(i,4),A4(4,j),A4(4,4))
    return sqrt(pi ** 5 / (A0(0,0)*A1(1,1)*A2(2,2)*A3(3,3)*A4(4,4))) ** 3 * (sum(3 * sum(ga(a,i,j) * sum(A5(j,l) * ga(b,i,l) for l in range(5)) for j in range(5)) / (966.1 if i == 0 else 1836.15267 if i == 1 else 3670.48297) for i in range(5)) + sum(chg(i) * chg(j) * qm_avg_inv(A5(i,i)-A5(i,j)-A5(j,i)+A5(j,j),0) if j < i else 0 for i in range(5) for j in range(5)) - eu())
assert all(all(ga(a,i,j) == ga(a,j,i) for i in range(5) for j in range(5)) and psd(5, lambda i, j: ga(a,i,j) - (0.001 if i == j else 0)) for a in range(gn()))
assert sum(gc(a) * gel(a,b) * gc(b) for a in range(gn()) for b in range(gn())) < 0

assert cu() + 0.00001 <= 4 * pi * (0.999999 * fv(1,3,4,0)) * 723587637
```

The certificate's arrays, by value or by size: ga: 780 × 5 × 5; gc: 780; eu = -1114.3756990247664; nb = [700, 1300]; gx: 2 × 1302; gi: 2 × 1302; fv: 2 × 5 × 5 × 1302; hv: 2 × 5 × 5 × 1302 × 2; sv: 2 × 5 × 5 × 1302 × 3; mv: 2 × 5 × 5 × 5 × 1302; zv: 2 × 1302; yv: 2 × 1302; cu = 810.204259234723; nc = 561; gn = 780.

## Proof

Comments that start with `-->` or `/->` are Lean's own output: what is new in the first goal and its hypotheses before the next tactic, apart from very long entries. In them, … is a subterm that hasn't changed since that goal or hypothesis was last shown.

```lean
-- Left out here: 940 repetitive declarations (Config, unit, unitOf, …, Cf).
section
noncomputable section
namespace W
open QM
def dir (d : Fin 5 → ℝ) (k : Fin 3) : Cf := fun l => d l • unit k
def nn (i j : Fin 5) (k : Fin 3) (x : Cf) : ℝ := (x i - x j) k / ‖x i - x j‖
@[fun_prop] lemma slow_nn (i j k) : Slow (nn i j k) :=
  .of_bounded (by unfold nn; fun_prop) 1 fun x => by
    rw [nn, abs_div, abs_norm]
    exact div_le_one_of_le₀ (PiLp.norm_apply_le (x i - x j) k) (norm_nonneg _)
lemma nn_sq {i j} {x : Cf} (h : x i ≠ x j) : ∑ k, nn i j k x ^ 2 = 1 := by
  have := norm_sub_pos_iff.2 h
  --> this : 0 < ‖x i - x j‖
  simp only [nn, div_pow, ← Finset.sum_div, ← EuclideanSpace.real_norm_sq_eq]
  --> ⊢ ‖x i - x j‖ ^ 2 / ‖x i - x j‖ ^ 2 = 1
  field_simp
structure Rad (f f' : ℝ → ℝ) : Prop where
  s : Slow f
  s' : Slow f'
  c : Continuous f
  d : ∃ C : Set ℝ, C.Countable ∧ ∀ r > 0, r ∉ C → HasDerivAt f (f' r) r
lemma sl {f : ℝ → ℝ} (h : Slow f) (i j : Fin 5) : Slow fun x : Cf => f ‖x i - x j‖ := h.comp (by fun_prop)
lemma line (x : Cf) (t : ℝ) (d i j k) : (x + t • dir d k) i - (x + t • dir d k) j = x i - x j + (t * (d i - d j)) • unit k := by
  simp only [dir, Pi.add_apply, Pi.smul_apply]; /-> ⊢ x i + t • d i • unit k - (x j + t • d j • unit k) = x i - x j + (t * (d i - d j)) • unit k -/ module
lemma dnorm (y : Space) (k) (c t : ℝ) (h : 0 < ‖y + (t*c) • unit k‖) :
    HasDerivAt (fun t => ‖y + (t*c) • unit k‖) (c * (y k + t*c) / ‖y + (t*c) • unit k‖) t := by
  have hl := ((hasDerivAt_id' t).mul_const c).const_add (y k)
  --> hl : HasDerivAt (fun x => y.ofLp k + x * c) (1 * c) t
  have hn := ((hl.fun_pow 2).add_const (‖y‖ ^ 2 - y k ^ 2)).sqrt
      (Hardy.norm_line y k (t*c) ▸ (pow_pos h 2).ne')
  --> hn : HasDerivAt (fun y_1 => √((y.ofLp k + y_1 * c) ^ 2 + (‖y‖ ^ 2 - y.ofLp k ^ 2))) (↑2 * (y.ofLp k + t * c) ^ (2 - 1) * (1 * c) / (2 * √((y.ofLp k + t * c) ^ 2 + (‖y‖ ^ 2 - y.ofLp k ^ 2)))) t
  simp only [← Hardy.norm_line, Real.sqrt_sq (norm_nonneg _)] at hn
  --> hn : HasDerivAt (fun y_1 => ‖y + (y_1 * c) • unit k‖) (… / (2 * ‖y + (t * c) • unit k‖)) t
  exact hn.congr_deriv (by have := h.ne'; /-> this : ‖y + (t * c) • unit k‖ ≠ 0  ⊢ ↑2 * (y.ofLp k + t * c) ^ (2 - 1) * (1 * c) / (2 * ‖y + (t * c) • unit k‖) = c * (y.ofLp k + t * c) / ‖y + (t * c) • unit k‖ -/ field)
lemma wk {f f'} (h : Rad f f') {i j : Fin 5} (ij : i ≠ j) (d k) :
    WeakDeriv (dir d k) (fun x => f ‖x i - x j‖ * nn i j k x) fun x => (d i - d j) *
      (f ‖x i - x j‖ / ‖x i - x j‖ + (f' ‖x i - x j‖ - f ‖x i - x j‖ / ‖x i - x j‖) * nn i j k x ^ 2) := by
  have a := sl h.s i j
  --> a : Slow fun x => f ‖x i - x j‖
  have b := sl h.s' i j
  --> b : Slow fun x => f' ‖x i - x j‖
  obtain ⟨C, hC, hd⟩ := h.d
  --> C : Set ℝ;  hC : C.Countable;  hd : ∀ r > 0, r ∉ C → HasDerivAt f (f' r) r
  have w : Weight fun x : Cf => f ‖x i - x j‖ / ‖x i - x j‖ := a.div_weight (by fun_prop)
  refine .of_lines (a.mul (slow_nn i j k)).weight ((w.add ((b.weight.sub w).mul_slow ((slow_nn i j k).pow 2))).const_mul _) ?_
  filter_upwards [ae_line_misses ((ContinuousLinearMap.proj i : Cf →L[ℝ] Space) - .proj j) (fun y => ⟨Pi.single i y, by simp [ij.symm]⟩) 0 (dir d k)] with x hx
  --> x : Cf
  --> hx : ∀ (t : ℝ), (ContinuousLinearMap.proj i - ContinuousLinearMap.proj j) (x + t • dir d k) ≠ 0
  --> ⊢ (long)
  have hr (t : ℝ) : 0 < ‖(x + t • dir d k) i - (x + t • dir d k) j‖ := norm_pos_iff.2 (hx t)
  simp only [nn, line] at hr ⊢
  --> hr : ∀ (t : ℝ), 0 < ‖x i - x j + (t * (d i - d j)) • unit k‖  ⊢ (long)
  generalize x i - x j = y at *
  --> y : Space;  hr : ∀ (t : ℝ), 0 < ‖y + (t * (d i - d j)) • unit k‖  ⊢ (long)
  generalize d i - d j = c at *
  --> c : ℝ;  hr : ∀ (t : ℝ), 0 < ‖y + (t * c) • unit k‖  ⊢ (long)
  by_cases c0 : c = 0
  --> c0 : c = 0  ⊢ (long)
  · simp [c0, hasDerivAt_const, continuous_const]
  --> c0 : ¬c = 0  ⊢ (long)
  have hk (t : ℝ) : (y + t • unit k) k = y k + t := by simp [unit]
  simp only [hk]
  --> ⊢ (Continuous fun t => f ‖y + (t * c) • unit k‖ * ((y.ofLp k + t * c) / ‖y + (t * c) • unit k‖)) ∧ {t | ¬HasDerivAt (fun t => f ‖y + (t * c) • unit k‖ * ((y.ofLp k + t * c) / ‖y + (t * c) • unit k‖)) (c * (f ‖y + (t * c) • unit k‖ / ‖y + (t * c) • unit k‖ + (f' ‖y + (t * c) • unit k‖ - f ‖y + (t * c) • unit k‖ / ‖y + (t * c) • unit k‖) * ((y.ofLp k + t * c) / ‖y + (t * c) • unit k‖) ^ 2)) t}.Countable
  refine ⟨(h.c.comp (by fun_prop)).mul (Continuous.div₀ (by fun_prop) (by fun_prop) fun t => (hr t).ne'), ?_⟩
  --> ⊢ {t | ¬HasDerivAt (fun t => f ‖y + (t * c) • unit k‖ * ((y.ofLp k + t * c) / ‖y + (t * c) • unit k‖)) (c * (f ‖y + (t * c) • unit k‖ / ‖y + (t * c) • unit k‖ + (f' ‖y + (t * c) • unit k‖ - f ‖y + (t * c) • unit k‖ / ‖y + (t * c) • unit k‖) * ((y.ofLp k + t * c) / ‖y + (t * c) • unit k‖) ^ 2)) t}.Countable
  let root (r : ℝ) := √(r ^ 2 - (‖y‖ ^ 2 - y k ^ 2))
  refine ((hC.image (fun r => (root r - y k)/c)).union (hC.image (fun r => (-root r - y k)/c))).mono fun t ht => ?_
  --> t : ℝ
  --> ht : t ∈ {t | ¬HasDerivAt (fun t => f ‖y + (t * c) • unit k‖ * ((y.ofLp k + t * c) / ‖y + (t * c) • unit k‖)) (c * (f ‖y + (t * c) • unit k‖ / ‖y + (t * c) • unit k‖ + (f' ‖y + (t * c) • unit k‖ - f ‖y + (t * c) • unit k‖ / ‖y + (t * c) • unit k‖) * ((y.ofLp k + t * c) / ‖y + (t * c) • unit k‖) ^ 2)) t}
  --> ⊢ t ∈ (fun r => (root r - y.ofLp k) / c) '' C ∪ (fun r => (-root r - y.ofLp k) / c) '' C
  by_cases hc : ‖y + (t*c) • unit k‖ ∈ C
  --> hc : ‖y + (t * c) • unit k‖ ∈ C
  · rcases abs_choice (y k + t*c) with h | h <;> [left; right] <;>
      exact ⟨_, hc, by simp [root, Hardy.norm_line, Real.sqrt_sq_eq_abs, h, c0]⟩
  --> hc : ‖y + (t * c) • unit k‖ ∉ C
  · have hl := ((hasDerivAt_id' t).mul_const c).const_add (y k)
    --> hl : HasDerivAt (fun x => y.ofLp k + x * c) (1 * c) t
    have hn := dnorm y k c t (hr t)
    --> hn : HasDerivAt (fun t => ‖y + (t * c) • unit k‖) (c * (y.ofLp k + t * c) / ‖y + (t * c) • unit k‖) t
    refine (ht ((((hd _ (hr t) hc).comp t hn).fun_mul (hl.fun_div hn (hr t).ne')).congr_deriv ?_)).elim
    have := (hr t).ne'
    --> this : ‖y + (t * c) • unit k‖ ≠ 0  ⊢ (long)
    simp only [Function.comp]
    field
def Null (f : Cf → ℝ) := Integrable f ∧ ∫ x, f x = 0
lemma Null.add {f g} (a : Null f) (b : Null g) : Null fun x => f x + g x :=
  ⟨a.1.add b.1, by rw [integral_add a.1 b.1, a.2, b.2, add_zero]⟩
lemma Null.mul {f} (a : Null f) (c : ℝ) : Null fun x => c * f x :=
  ⟨a.1.const_mul c, by rw [integral_const_mul, a.2, mul_zero]⟩
lemma Null.sum {ι} (s : Finset ι) {f : ι → Cf → ℝ} (h : ∀ i ∈ s, Null (f i)) : Null fun x => ∑ i ∈ s, f i x :=
  ⟨integrable_finsetSum _ fun i a => (h i a).1, by
    rw [integral_finsetSum _ fun i a => (h i a).1]; exact Finset.sum_eq_zero fun i a => (h i a).2⟩
lemma Null.le {f a b : Cf → ℝ} (h : Null f) (ha : Integrable a) (hb : Integrable b) (l : ∀ᵐ x, a x ≤ b x + f x) : ∫ x, a x ≤ ∫ x, b x := by
  have := integral_mono_ae ha (hb.add h.1) l
  rwa [integral_add' hb h.1, h.2, add_zero] at this
def dv (f f' : ℝ → ℝ) (r : ℝ) := f' r + 2 * f r / r
lemma nul {f f'} (h : Rad f f') {i j : Fin 5} (ij : i ≠ j) (d) {u : Cf → ℝ} (hu : Trial u) :
    Null fun x => (d i - d j) * dv f f' ‖x i - x j‖ * u x + ∑ k, f ‖x i - x j‖ * nn i j k x * pd (dir d k) u x := by
  have A {v : Cf} {a b} (w : WeakDeriv v a b) : Null fun x => b x * u x + a x * pd v u x := by
    have w1 := w.1
    --> w1 : Weight a
    have w2 := w.2
    --> w2 : Weight b
    refine ⟨by fun_prop, ?_⟩
    --> ⊢ ∫ (x : Cf), (fun x => b x * u x + a x * pd v u x) x = 0
    obtain ⟨F, hF⟩ := hu.exists_approximates
    --> F : ℕ → Cf → ℝ;  hF : Approximates F u
    have t := (hF.slope v).integral_mul w1
    --> t : Filter.Tendsto (fun n => ∫ (x : Cf), a x * pd v (F n) x) Filter.atTop (nhds (∫ (x : Cf), a x * pd v u x))
    simp only [fun n => w.3 _ (hF.test n)] at t
    --> t : Filter.Tendsto (fun n => -∫ (x : Cf), b x * F n x) Filter.atTop (nhds (∫ (x : Cf), a x * pd v u x))
    rw [integral_add (by fun_prop) (by fun_prop), tendsto_nhds_unique t (hF.value.integral_mul w2).neg]; /-> ⊢ (∫ (a : Cf), b a * u a) + -∫ (x : Cf), b x * u x = 0 -/ ring
  have B {a b} (w : Null a) (e : a =ᵐ[volume] b) : Null b := ⟨w.1.congr e, (integral_congr_ae e).symm.trans w.2⟩
  apply B (Null.sum Finset.univ fun k _ => A (wk h ij d k))
  --> ⊢ (fun x => ∑ i_1, ((d i - d j) * (f ‖x i - x j‖ / ‖x i - x j‖ + (f' ‖x i - x j‖ - f ‖x i - x j‖ / ‖x i - x j‖) * nn i j i_1 x ^ 2) * u x + f ‖x i - x j‖ * nn i j i_1 x * pd (dir d i_1) u x)) =ᵐ[volume] …
  filter_upwards [ae_distinct] with x hx
  --> x : Cf;  hx : ∀ (i j : Fin 5), i ≠ j → x i ≠ x j
  --> ⊢ ∑ i_1, ((d i - d j) * (f ‖x i - x j‖ / ‖x i - x j‖ + (f' ‖x i - x j‖ - f ‖x i - x j‖ / ‖x i - x j‖) * nn i j i_1 x ^ 2) * u x + f ‖x i - x j‖ * nn i j i_1 x * pd (dir d i_1) u x) = (d i - d j) * dv f f' ‖x i - x j‖ * u x + ∑ k, f ‖x i - x j‖ * nn i j k x * pd (dir d k) u x
  have := nn_sq (hx i j ij)
  --> this : ∑ k, nn i j k x ^ 2 = 1
  simp only [Fin.sum_univ_three, dv] at this ⊢
  --> this : nn i j 0 x ^ 2 + nn i j 1 x ^ 2 + nn i j 2 x ^ 2 = 1  ⊢ (long)
  linear_combination (d i - d j) * (f' ‖x i - x j‖ - f ‖x i - x j‖ / ‖x i - x j‖) * u x * this
lemma pd_dir (d k) (u : Cf → ℝ) (x) : pd (dir d k) u x = ∑ i, d i * pd (unitOf i k) u x := by
  have : dir d k = ∑ i, d i • unitOf i k := by
    funext l; simp [dir, unitOf, Finset.sum_apply, Pi.single_apply]
  simp [pd, this]
lemma pd_rad {G : ℝ → ℝ} {g} {x : Cf} (hx : x 1 ≠ x 4) (h : HasDerivAt G g ‖x 1 - x 4‖) (i k) :
    pd (unitOf i k) (fun x : Cf => G ‖x 1 - x 4‖) x = ((if 1 = i then 1 else 0) - (if 4 = i then 1 else 0)) * g * nn 1 4 k x := by
  have e : unitOf i k = dir (fun l => if l = i then 1 else 0) k := by
    funext l; /-> l : Fin 5  ⊢ unitOf i k l = dir (fun l => if l = i then 1 else 0) k l -/ simp [dir, unitOf, Pi.single_apply]
  have dn : DifferentiableAt ℝ (fun x : Cf => ‖x 1 - x 4‖) x := DifferentiableAt.norm ℝ (by fun_prop) (sub_ne_zero.2 hx)
  apply pd_of_line (f := fun x : Cf => G ‖x 1 - x 4‖) (h.differentiableAt.comp x dn)
  --> ⊢ HasDerivAt (fun t => G ‖(x + t • unitOf i k) 1 - (x + t • unitOf i k) 4‖) (… * nn 1 4 k x) 0
  simp only [e, line]
  --> ⊢ HasDerivAt (fun t => G ‖x 1 - x 4 + (t * …) • unit k‖) (((if 1 = i then 1 else 0) - if 4 = i then 1 else 0) * g * nn 1 4 k x) 0
  generalize ((if 1 = i then 1 else 0) - (if 4 = i then 1 else 0) : ℝ) = c
  --> c : ℝ  ⊢ HasDerivAt (fun t => G ‖x 1 - x 4 + (t * c) • unit k‖) (c * g * nn 1 4 k x) 0
  refine (h.comp_of_eq 0 (dnorm (x 1 - x 4) k c 0 (by simpa [sub_eq_zero] using hx)) (by simp)).congr_deriv ?_
  --> ⊢ g * (c * ((x 1 - x 4).ofLp k + 0 * c) / ‖x 1 - x 4 + (0 * c) • unit k‖) = c * g * nn 1 4 k x
  simp [nn]; /-> ⊢ g * (c * ((x 1).ofLp k - (x 4).ofLp k) / ‖x 1 - x 4‖) = c * g * (((x 1).ofLp k - (x 4).ofLp k) / ‖x 1 - x 4‖) -/ ring
lemma ae_ne (c : ℝ) {i j : Fin 5} (ij : i ≠ j) : ∀ᵐ x : Cf, ‖x i - x j‖ ≠ c := by
  have := (ae_comp_linearMap_mem_iff ((LinearMap.proj i : Cf →ₗ[ℝ] Space) - LinearMap.proj j) volume volume
    (fun y => ⟨Pi.single i y, by simp [ij.symm]⟩) (s := (Metric.sphere 0 c)ᶜ) Metric.isClosed_sphere.measurableSet.compl).2
    (compl_mem_ae_iff.2 (Measure.addHaar_sphere volume 0 c))
  --> this : ∀ᵐ (x : Fin 5 → Space), (LinearMap.proj i - LinearMap.proj j) x ∈ (Metric.sphere 0 c)ᶜ
  simpa using this

def qq : Fin 5 → ℝ := ![-1,-1,1,1,1]
lemma pot : particles.potential = fun x => ∑ i, ∑ j ∈ Finset.Iio i, qq i * qq j / ‖x i - x j‖ := by
  simp [particles, moving, nuclearRepulsion, qq]
lemma pot' (x : Cf) : particles.potential x = ∑ i, ∑ j, if i < j then qq i * qq j / ‖x i - x j‖ else 0 := by
  rw [pot, Finset.sum_comm]
  --> ⊢ (fun x => ∑ i, ∑ j < i, qq i * qq j / ‖x i - x j‖) x = ∑ y, ∑ x_1, if x_1 < y then qq x_1 * qq y / ‖x x_1 - x y‖ else 0
  refine Finset.sum_congr rfl fun i _ => ?_
  --> i : Fin 5;  x✝ : i ∈ Finset.univ
  --> ⊢ ∑ j < i, qq i * qq j / ‖x i - x j‖ = ∑ x_1, if x_1 < i then qq x_1 * qq i / ‖x x_1 - x i‖ else 0
  rw [← Finset.sum_filter]
  --> ⊢ ∑ j < i, qq i * qq j / ‖x i - x j‖ = ∑ a with a < i, qq a * qq i / ‖x a - x i‖
  exact Finset.sum_congr (by ext; simp) fun j _ => by rw [mul_comm, norm_sub_rev]
lemma allowed (ψ) : particles.Allowed ψ := fun i j h e => (h (by clear h; revert i j; decide)).elim
lemma reg : Regular particles := by
  refine Mild.regular ?_ (fun i => by fin_cases i <;> norm_num [particles, moving]) (sector_labels _ _)
  rw [funext pot']
  simp only [Fin.sum_univ_five, Fin.reduceLT, ↓reduceIte, lt_self_iff_false, add_zero, zero_add]
  fun_prop (disch := decide)
@[fun_prop] lemma wpot : Weight particles.potential := reg.weight
lemma adm {ψ} (h : Trial ψ) : Admits particles.Allowed ψ := (smoothable_labels _ _).admits h (allowed ψ)
lemma low {ψ} (h : Trial ψ) : particles.groundEnergy * ∫ x, ψ x ^ 2 ≤ particles.energy ψ :=
  (reg.le_groundEnergy_iff.1 le_rfl).admits wpot (adm h)
@[fun_prop] lemma rkin {ψ : Cf → ℝ} (h : Trial ψ) (m) : Rapid (kinetic m ψ) := by
  rw [funext (kinetic_eq m ψ)]; /-> ⊢ Rapid fun x => ∑ i, gradSqOf i ψ x / (2 * m i) -/ fun_prop
lemma esplit {ψ} (h : Trial ψ) : particles.energy ψ = (∫ x, kinetic particles.mass ψ x) + ∫ x, particles.potential x * ψ x ^ 2 :=
  integral_add (rkin h _).integrable (by fun_prop)
lemma scal {ψ} (h : particles.IsState ψ) {t : ℝ} (ht : 0 < t) : particles.groundEnergy ≤
    t^2 * (∫ x, kinetic particles.mass ψ x) + t * ∫ x, particles.potential x * ψ x ^ 2 := by
  have S := fun f : Cf → ℝ => similarity (LinearIsometryEquiv.refl ℝ Space) 0 ht f
  --> S : ∀ (f : Cf → ℝ), (∫ (x : Config 5), f fun i => t • (LinearIsometryEquiv.refl ℝ Space) (x i) + 0) = (∫ (x : Config 5), f x) / t ^ (5 * 3) ∧ (Test f → Test fun x => f fun i => t • (LinearIsometryEquiv.refl ℝ Space) (x i) + 0) ∧ ∀ (j : Fin 5) (x : Config 5), gradSqOf j (fun x => f fun i => t • (LinearIsometryEquiv.refl ℝ Space) (x i) + 0) x = t ^ 2 * gradSqOf j f fun i => t • (LinearIsometryEquiv.refl ℝ Space) (x i) + 0
  simp only [LinearIsometryEquiv.coe_refl, id, add_zero] at S
  --> S : ∀ (f : Cf → ℝ), (∫ (x : Config 5), f fun i => t • x i) = … ∧ (Test f → Test fun x => f fun i => t • x i) ∧ ∀ (j : Fin 5) (x : Config 5), gradSqOf j (fun x => f fun i => t • x i) x = t ^ 2 * gradSqOf j f fun i => t • x i
  have T := ((S ψ).2.1 ⟨h.1, h.2.1⟩).trial
  --> T : Trial fun x => ψ fun i => t • x i
  have L := low T
  --> L : particles.groundEnergy * ∫ (x : Fin 5 → Space), (ψ fun i => t • x i) ^ 2 ≤ particles.energy fun x => ψ fun i => t • x i
  have a (x : Cf) : kinetic particles.mass (fun x => ψ fun i => t • x i) x = t^2 * kinetic particles.mass ψ fun i => t • x i := by
    simp only [kinetic_eq, (S ψ).2.2, Finset.mul_sum, mul_div_assoc]
  have b (x : Cf) : particles.potential x * (ψ fun i => t • x i)^2 = t * (particles.potential (fun i => t • x i) * (ψ fun i => t • x i)^2) := by
    rw [← mul_assoc]; congr 1
    --> ⊢ particles.potential x = t * particles.potential fun i => t • x i
    simp only [pot, ← smul_sub, norm_smul, Real.norm_of_nonneg ht.le, Finset.mul_sum, ← mul_div_assoc, mul_div_mul_left _ _ ht.ne']
  rw [esplit T] at L
  --> L : … ≤ (∫ (x : Fin 5 → Space), kinetic particles.mass (fun x => ψ fun i => t • x i) x) + ∫ (x : Fin 5 → Space), particles.potential x * (ψ fun i => t • x i) ^ 2
  simp only [a, b, integral_const_mul] at L
  --> L : … ≤ (t ^ 2 * ∫ (a : Fin 5 → Space), kinetic particles.mass ψ fun i => t • a i) + t * ∫ (a : Fin 5 → Space), (particles.potential fun i => t • a i) * (ψ fun i => t • a i) ^ 2
  rw [(S fun x => ψ x ^ 2).1, (S (kinetic _ ψ)).1, (S fun x => particles.potential x * ψ x ^ 2).1, h.2.2.2] at L
  --> L : particles.groundEnergy * (1 / t ^ (5 * 3)) ≤ t ^ 2 * ((∫ (x : Config 5), kinetic particles.mass ψ x) / t ^ (5 * 3)) + t * ((∫ (x : Config 5), particles.potential x * ψ x ^ 2) / t ^ (5 * 3))
  simp only [← mul_div_assoc, ← add_div, mul_one] at L
  --> L : particles.groundEnergy / t ^ (5 * 3) ≤ ((t ^ 2 * ∫ (x : Config 5), kinetic particles.mass ψ x) + t * ∫ (x : Config 5), particles.potential x * ψ x ^ 2) / t ^ (5 * 3)
  exact (div_le_div_iff_of_pos_right (by positivity)).1 L
lemma swp {ψ} (h : particles.IsState ψ) (j : Fin 5) (hj : j = 2 ∨ j = 3) :
    particles.IsState (fun x => ψ (x ∘ Equiv.swap j 4)) ∧ particles.energy (fun x => ψ (x ∘ Equiv.swap j 4)) = particles.energy ψ := by
  have m (i) : particles.mass (Equiv.swap j 4 i) = particles.mass i := by
    rcases hj with rfl | rfl <;> fin_cases i <;> rfl
  have v (x : Cf) : particles.potential (x ∘ Equiv.swap j 4) = particles.potential x := by
    rcases hj with rfl | rfl <;> simp only [pot', Fin.sum_univ_five] <;>
      simp [qq, Equiv.swap_apply_def, norm_sub_rev (x 4), norm_sub_rev (x 3) (x 2)] <;> ring
  generalize Equiv.swap j 4 = σ at *
  --> σ : Equiv.Perm (Fin 5);  m : ∀ (i : Fin 5), particles.mass (σ i) = particles.mass i
  --> v : ∀ (x : Cf), particles.potential (x ∘ ⇑σ) = particles.potential x
  --> ⊢ (particles.IsState fun x => ψ (x ∘ ⇑σ)) ∧ (particles.energy fun x => ψ (x ∘ ⇑σ)) = particles.energy ψ
  let H : Cf ≃ₜ Cf := ⟨⟨fun x i => x (σ i), fun x i => x (σ.symm i), fun x => by simp, fun x => by simp⟩, by fun_prop, by fun_prop⟩
  refine ⟨⟨h.1.comp (contDiff_pi.2 fun i => contDiff_apply ℝ _ (σ i)), h.2.1.comp_homeomorph H, allowed _, (integral_relabel σ fun x => ψ x ^ 2).trans h.2.2.2⟩, ?_⟩
  --> ⊢ (particles.energy fun x => ψ (x ∘ ⇑σ)) = particles.energy ψ
  refine Eq.trans ?_ (integral_relabel σ _)
  --> ⊢ … = ∫ (x : Config 5), kinetic particles.mass ψ (x ∘ ⇑σ) + particles.potential (x ∘ ⇑σ) * ψ (x ∘ ⇑σ) ^ 2
  unfold Particles.energy
  --> ⊢ ∫ (x : Fin 5 → Space), kinetic particles.mass (fun x => ψ (x ∘ ⇑σ)) x + particles.potential x * (fun x => ψ (x ∘ ⇑σ)) x ^ 2 = …
  congr 1; funext x
  --> x : Fin 5 → Space
  --> ⊢ kinetic particles.mass (fun x => ψ (x ∘ ⇑σ)) x + particles.potential x * (fun x => ψ (x ∘ ⇑σ)) x ^ 2 = kinetic particles.mass ψ (x ∘ ⇑σ) + particles.potential (x ∘ ⇑σ) * ψ (x ∘ ⇑σ) ^ 2
  rw [v, kinetic_eq, kinetic_eq, ← Equiv.sum_comp σ]
  --> ⊢ ∑ i, gradSqOf (σ i) (fun x => ψ (x ∘ ⇑σ)) x / (2 * particles.mass (σ i)) + … = ∑ i, gradSqOf i ψ (x ∘ ⇑σ) / (2 * particles.mass i) + particles.potential x * ψ (x ∘ ⇑σ) ^ 2
  simp only [gradSqOf, pd_relabel, m]
end W
end
end

-- Module Ce
def Ce.Facts : Prop :=
  (∀ «z» : ℕ, «z» < (2 : ℕ) → (((Numerics.«gx» «z» (0 : ℕ)) = (0 : ℝ)) ∧ ((∀ «b» : ℕ, «b» < (Numerics.«nb» «z») → ((Numerics.«gx» «z» «b») < (Numerics.«gx» «z» («b» + (1 : ℕ))))) ∧ (∀ «b» : ℕ, «b» < ((Numerics.«nb» «z») + (1 : ℕ)) → (((Numerics.«gx» «z» «b») * (1099511627776 … (the rest restates the numerics in Lean)
section
noncomputable section
namespace W
open QM Numerics Finset
def Bin (z b : ℕ) (r : ℝ) := b ≤ nb z ∧ gx z b < r ∧ (b < nb z → r ≤ gx z (b+1))
def pl (z i j : ℕ) (r : ℝ) := fv z i j 0 + ∑ b ∈ range (nb z), slp z i j b * (min r (gx z (b+1)) - min r (gx z b))
lemma tpl (z i j) : Tempered (pl z i j) := by unfold pl; /-> ⊢ Tempered fun r => fv z i j 0 + ∑ b ∈ range (nb z), slp z i j b * (min r (gx z (b + 1)) - min r (gx z b)) -/ fun_prop
def ric (z i j : ℕ) (c r : ℝ) := c * dv (pl z i j) (deriv (pl z i j)) r - pl z i j r ^ 2
lemma lin_ok {z b r y w} (B : Bin z b r) (h0 : 0 < r) (h : 0 ≤ lin z b y w) : 0 ≤ y + w / r := by
  rw [show y + w / r = (y*r+w)/r by field_simp]
  --> ⊢ 0 ≤ (y * r + w) / r
  refine div_nonneg ?_ h0.le
  --> ⊢ 0 ≤ y * r + w
  simp only [lin, le_min_iff] at h
  --> h : 0 ≤ y * gx z b + w ∧ 0 ≤ if b < nb z then y * gx z (b + 1) + w else y
  obtain ⟨h, k⟩ := h
  --> h : 0 ≤ y * gx z b + w;  k : 0 ≤ if b < nb z then y * gx z (b + 1) + w else y
  have := B.2.1
  --> this : gx z b < r
  split_ifs at k with e
  --> e : b < nb z;  k : 0 ≤ y * gx z (b + 1) + w
  · have := B.2.2 e
    --> this : r ≤ gx z (b + 1)
    rcases le_total 0 y with s | s <;> nlinarith
  --> e : ¬b < nb z;  k : 0 ≤ y
  · nlinarith
section
variable (H : Ce.Facts) {z : ℕ} (hz : z < 2) {a b c : ℕ} {r s t : ℝ}
include H hz
lemma gmono (h : a ≤ b) (k : b ≤ nb z) : gx z a ≤ gx z b := by
  induction b, h using Nat.le_induction with
  --> k : a ≤ nb z  ⊢ gx z a ≤ gx z a
  | base => rfl
  --> n : ℕ;  hmn✝ : a ≤ n;  ih : n ≤ nb z → gx z a ≤ gx z n;  k : n + 1 ≤ nb z  ⊢ gx z a ≤ gx z (n + 1)
  | succ n _ ih => exact (ih (by omega)).trans ((H.1 z hz).2.1 n k).le
lemma g0 : gx z 0 = 0 := by simpa using (H.1 z hz).1
lemma gpos (k : b ≤ nb z) : 0 ≤ gx z b := g0 H hz ▸ gmono H hz b.zero_le k
lemma bpos (B : Bin z b r) : 0 < r := (gpos H hz B.1).trans_lt B.2.1
lemma exb (h : 0 < r) : ∃ b, Bin z b r := by
  unfold Bin
  --> ⊢ ∃ b ≤ nb z, gx z b < r ∧ (b < nb z → r ≤ gx z (b + 1))
  induction nb z with
  --> ⊢ ∃ b ≤ 0, gx z b < r ∧ (b < 0 → r ≤ gx z (b + 1))
  | zero => exact ⟨0, le_rfl, by rwa [g0 H hz], by simp⟩
  | succ n ih =>
    --> n : ℕ;  ih : ∃ b ≤ n, gx z b < r ∧ (b < n → r ≤ gx z (b + 1))
    --> ⊢ ∃ b ≤ n + 1, gx z b < r ∧ (b < n + 1 → r ≤ gx z (b + 1))
    obtain ⟨b, p, q, w⟩ := ih
    --> b : ℕ;  p : b ≤ n;  q : gx z b < r;  w : b < n → r ≤ gx z (b + 1)
    by_cases e : gx z (n+1) < r
    --> e : gx z (n + 1) < r
    · exact ⟨n+1, le_rfl, e, by simp⟩
    --> e : ¬gx z (n + 1) < r
    · exact ⟨b, by omega, q, fun _ => p.lt_or_eq.elim w fun k => k ▸ not_lt.1 e⟩
lemma sstep (i j) (h : b < nb z) : fv z i j (b+1) = fv z i j b + slp z i j b * (gx z (b+1) - gx z b) := by
  have := sub_pos.2 ((H.1 z hz).2.1 b h)
  --> this : 0 < gx z (b + 1) - gx z b
  simp only [slp, if_pos h]; /-> ⊢ fv z i j (b + 1) = fv z i j b + (fv z i j (b + 1) - fv z i j b) / (gx z (b + 1) - gx z b) * (gx z (b + 1) - gx z b) -/ field
lemma pl_eq (B : Bin z b r) (i j) : pl z i j r = fv z i j b + slp z i j b * (r - gx z b) := by
  have K (n) (hn : n ≤ nb z) : fv z i j 0 + ∑ b ∈ range n, slp z i j b * (min r (gx z (b+1)) - min r (gx z b)) = if n ≤ b then fv z i j n else fv z i j b + slp z i j b * (r - gx z b) := by
    induction n with
    --> hn : 0 ≤ nb z  ⊢ fv z i j 0 + ∑ b ∈ range 0, … = if 0 ≤ b then fv z i j 0 else …
    | zero => simp
    | succ n ih =>
      --> ih : n ≤ nb z → fv z i j 0 + ∑ b ∈ range n, slp z i j b * (min r (gx z (b + 1)) - min r (gx z b)) = if n ≤ b then fv z i j n else fv z i j b + slp z i j b * (r - gx z b)
      --> hn : n + 1 ≤ nb z  ⊢ fv z i j 0 + ∑ b ∈ range (n + 1), … = if n + 1 ≤ b then fv z i j (n + 1) else …
      rw [sum_range_succ, ← add_assoc, ih (by omega)]
      --> ⊢ (if n ≤ b then fv z i j n else …) + slp z i j n * (min r (gx z (n + 1)) - min r (gx z n)) = if n + 1 ≤ b then fv z i j (n + 1) else fv z i j b + slp z i j b * (r - gx z b)
      have m := gmono H hz n.le_succ hn
      --> m : gx z n ≤ gx z n.succ
      rcases lt_trichotomy n b with e | rfl | e
      --> e : n < b
      · have := (gmono H hz e B.1).trans B.2.1.le
        --> this : gx z n.succ ≤ r
        rw [if_pos e.le, if_pos (show n+1 ≤ b from e), min_eq_right this, min_eq_right (m.trans this), sstep H hz i j hn]
      --> B : Bin z n r
      --> ih : n ≤ nb z → … = if n ≤ n then fv z i j n else fv z i j n + slp z i j n * (r - gx z n)
      --> ⊢ (if n ≤ n then fv z i j n else fv z i j n + slp z i j n * (r - gx z n)) + … = if n + 1 ≤ n then fv z i j (n + 1) else fv z i j n + slp z i j n * (r - gx z n)
      · simp [B.2.2 hn, B.2.1.le]
      --> e : b < n
      · have := (B.2.2 (by omega)).trans (gmono H hz e (by omega))
        --> this : r ≤ gx z n
        rw [if_neg (by omega), if_neg (by omega), min_eq_left this, min_eq_left (this.trans m)]; /-> ⊢ fv z i j b + slp z i j b * (r - gx z b) + slp z i j n * (r - r) = fv z i j b + slp z i j b * (r - gx z b) -/ ring
  rw [pl, K _ le_rfl]
  --> ⊢ (if nb z ≤ b then fv z i j (nb z) else …) = fv z i j b + slp z i j b * (r - gx z b)
  split_ifs with e
  --> e : nb z ≤ b  ⊢ fv z i j (nb z) = fv z i j b + slp z i j b * (r - gx z b)
  · simp [le_antisymm B.1 e, slp]
  --> e : ¬nb z ≤ b  ⊢ fv z i j b + slp z i j b * (r - gx z b) = fv z i j b + slp z i j b * (r - gx z b)
  · rfl
lemma pl_d (B : Bin z b r) (g : r ∉ Set.range (gx z)) (i j) : HasDerivAt (pl z i j) (slp z i j b) r := by
  refine (((((hasDerivAt_id' r).sub_const (gx z b)).const_mul (slp z i j b)).const_add (fv z i j b)).congr_deriv (mul_one _)).congr_of_eventuallyEq ?_
  --> ⊢ pl z i j =ᶠ[nhds r] fun x => fv z i j b + slp z i j b * (x - gx z b)
  have : ∀ᶠ s in nhds r, b < nb z → s ≤ gx z (b+1) := Filter.eventually_imp_distrib_left.2 fun e =>
    eventually_le_nhds ((B.2.2 e).lt_of_ne fun k => g ⟨_, k.symm⟩)
  filter_upwards [this, eventually_gt_nhds B.2.1] with s p q using pl_eq H hz ⟨B.1,q,p⟩ i j
lemma rpl (i j) : Rad (pl z i j) (deriv (pl z i j)) :=
  ⟨(tpl z i j).slow, Slow.pd (tpl z i j) 1, (tpl z i j).continuous, _, Set.countable_range (gx z), fun _ h g =>
    (exb H hz h).elim fun _ B => (pl_d H hz B g i j).differentiableAt.hasDerivAt⟩
lemma pl_near (B : Bin z b r) (i j) : |pl z i j r - fm z i j b| ≤ fe z i j b := by
  rw [pl_eq H hz B]
  --> ⊢ |fv z i j b + slp z i j b * (r - gx z b) - fm z i j b| ≤ fe z i j b
  by_cases e : b < nb z
  --> e : b < nb z
  · simp only [fm, fe, nx, if_pos e, sstep H hz i j e]
    --> ⊢ |… - (fv z i j b + slp z i j b * (gx z (b + 1) - gx z b) + fv z i j b) / 2| ≤ |fv z i j b + slp z i j b * (gx z (b + 1) - gx z b) - fv z i j b| / 2
    have := mul_nonneg (sq_nonneg (slp z i j b)) (mul_nonneg (sub_nonneg.2 B.2.1.le) (sub_nonneg.2 (B.2.2 e)))
    --> this : 0 ≤ slp z i j b ^ 2 * ((r - gx z b) * (gx z (b + 1) - r))
    apply abs_le_of_sq_le_sq _ (by positivity)
    --> ⊢ (… - …) ^ 2 ≤ (… / 2) ^ 2
    rw [div_pow, sq_abs]; /-> ⊢ … ≤ (… - fv z i j b) ^ 2 / 2 ^ 2 -/ nlinarith
  --> e : ¬b < nb z
  · simp [fm, fe, nx, slp, e]
lemma pl_abs (B : Bin z b r) (i j) : |pl z i j r| ≤ |fm z i j b| + fe z i j b := by
  linarith [pl_near H hz B i j, abs_sub_abs_le_abs_sub (pl z i j r) (fm z i j b)]
lemma ric_ge (B : Bin z b r) (g : r ∉ Set.range (gx z)) (i j) (c : ℝ) : ry z i j b c + rz z i j b c / r ≤ ric z i j c r := by
  have p := bpos H hz B
  --> p : 0 < r
  have := pow_le_pow_left₀ (abs_nonneg _) (pl_abs H hz B i j) 2
  --> this : |pl z i j r| ^ 2 ≤ (|fm z i j b| + fe z i j b) ^ 2
  rw [sq_abs] at this
  --> this : pl z i j r ^ 2 ≤ (|fm z i j b| + fe z i j b) ^ 2
  refine le_trans (le_of_eq ?_) (sub_le_sub_left this _)
  --> ⊢ ry z i j b c + rz z i j b c / r = c * dv (pl z i j) (deriv (pl z i j)) r - (|fm z i j b| + fe z i j b) ^ 2
  rw [dv, (pl_d H hz B g i j).deriv, pl_eq H hz B, ry, rz]; /-> ⊢ 3 * c * slp z i j b - (|fm z i j b| + fe z i j b) ^ 2 + 2 * c * (fv z i j b - slp z i j b * gx z b) / r = c * (slp z i j b + 2 * (fv z i j b + slp z i j b * (r - gx z b)) / r) - (|fm z i j b| + fe z i j b) ^ 2 -/ field
lemma far_ok (A : Bin z a r) (B : Bin z b s) (C : Bin z c t) (h : t ≤ r+s) : ¬ 0 < far z a b c := by
  unfold far
  --> ⊢ ¬0 < if a < nb z ∧ b < nb z then gi z c - (gi z (a + 1) + gi z (b + 1)) else 0
  split_ifs with e
  --> e : a < nb z ∧ b < nb z  ⊢ ¬0 < gi z c - (gi z (a + 1) + gi z (b + 1))
  · have K := (H.1 z hz).2.2
    --> K : ∀ b < nb z + 1, gx z b * 1099511627776 = ↑(gi z b)
    have p := K (a+1) (by omega)
    --> p : gx z (a + 1) * 1099511627776 = ↑(gi z (a + 1))
    have q := K (b+1) (by omega)
    --> q : gx z (b + 1) * 1099511627776 = ↑(gi z (b + 1))
    have w := K c (Nat.lt_succ_of_le C.1)
    --> w : gx z c * 1099511627776 = ↑(gi z c)
    have : (gi z c : ℝ) ≤ gi z (a+1) + gi z (b+1) := by linarith [A.2.2 e.1, B.2.2 e.2, C.2.1]
    norm_cast at this; /-> this : gi z c ≤ gi z (a + 1) + gi z (b + 1) -/ omega
  --> e : ¬(a < nb z ∧ b < nb z)  ⊢ ¬0 < 0
  · simp
lemma cb_ok (A : Bin z a r) (B : Bin z b s) (C : Bin z c t) {u : ℝ} (h : |u| ≤ 1) (hu : u = (r^2+s^2-t^2) * (1/(2*r*s))) (m : ℝ) : m*u ≤ cb z a b c m := by
  have p : m*u ≤ |m| := (le_abs_self _).trans (by rw [abs_mul]; /-> ⊢ |m| * |u| ≤ |m| -/ exact mul_le_of_le_one_right (abs_nonneg _) h)
  have K (m : ℝ) {l v w : ℝ} (a : l ≤ v) (b : v ≤ w) : m*v ≤ max (m*l) (m*w) := by
    rcases le_total 0 m with e | e
    --> e : 0 ≤ m
    · exact le_max_of_le_right (by nlinarith)
    --> e : m ≤ 0
    · exact le_max_of_le_left (by nlinarith)
  unfold cb
  --> ⊢ m * u ≤ if 0 < a ∧ 0 < b ∧ a < nb z ∧ b < nb z ∧ c < nb z then min |m| (cb2 z a b (max (m * (x2 z a + x2 z b - x2 z (c + 1))) (m * (x2 z (a + 1) + x2 z (b + 1) - x2 z c)))) else |m|
  split_ifs with e
  swap; /-> e : ¬(0 < a ∧ 0 < b ∧ a < nb z ∧ b < nb z ∧ c < nb z)  ⊢ m * u ≤ |m| -/ exact p
  --> e : 0 < a ∧ 0 < b ∧ a < nb z ∧ b < nb z ∧ c < nb z
  --> ⊢ m * u ≤ min |m| (cb2 z a b (max (m * (x2 z a + x2 z b - x2 z (c + 1))) (m * (x2 z (a + 1) + x2 z (b + 1) - x2 z c))))
  obtain ⟨a0,b0,a1,b1,c1⟩ := e
  --> a0 : 0 < a;  b0 : 0 < b;  a1 : a < nb z;  b1 : b < nb z;  c1 : c < nb z
  have g1 : 0 < gx z 1 := g0 H hz ▸ (H.1 z hz).2.1 0 (by omega)
  have := g1.trans_le (gmono H hz a0 A.1)
  --> this : 0 < gx z a
  have := g1.trans_le (gmono H hz b0 B.1)
  --> this : 0 < gx z b
  have := gpos H hz C.1
  --> this : 0 ≤ gx z c
  have := gpos H hz (b := a+1) a1
  --> this : 0 ≤ gx z (a + 1)
  have := bpos H hz A; have := bpos H hz B; have := bpos H hz C
  --> this✝¹ : 0 < r;  this✝ : 0 < s;  this : 0 < t
  have := A.2.1.le; have := B.2.1.le; have := C.2.1.le
  --> this✝¹ : gx z a ≤ r;  this✝ : gx z b ≤ s;  this : gx z c ≤ t
  have := A.2.2 a1; have := B.2.2 b1; have := C.2.2 c1
  --> this✝¹ : r ≤ gx z (a + 1);  this✝ : s ≤ gx z (b + 1);  this : t ≤ gx z (c + 1)
  refine le_min p (le_trans ?_ (K _ (v := 1/(2*r*s)) ?_ ?_))
  --> ⊢ m * u ≤ max … … * (1 / (2 * r * s))
  · rw [hu, ← mul_assoc]
    --> ⊢ m * (r ^ 2 + s ^ 2 - t ^ 2) * (1 / (2 * r * s)) ≤ …
    refine mul_le_mul_of_nonneg_right (K _ ?_ ?_) (by positivity) <;> unfold x2 <;> gcongr
  --> ⊢ xi z (a + 1) (b + 1) ≤ 1 / (2 * r * s)
  all_goals unfold xi; gcongr
end
def cs (x : Cf) (i j k : Fin 5) := ∑ l, nn i j l x * nn i k l x
def ff (z : ℕ) (x : Cf) (i j : Fin 5) := pl z (ty z i) (ty z j) ‖x i - x j‖
def GG (z : ℕ) (x : Cf) (b : Fin 5 → Fin 5 → ℕ) (i j k : Fin 5) := kk z (ty z i) *
  ((ff z x i j * ff z x i k + hh z (ty z i) (ty z j) (ty z k) (b i j) (b i k)) * cs x i j k + ss z (ty z i) (ty z j) (ty z k) (b i j) (b i k))
def FF (z : ℕ) (x : Cf) (i : Fin 5) (l : Fin 3) := ∑ j ∈ univ.erase i, ff z x i j * nn i j l x
def DD (z : ℕ) (x : Cf) (i j : Fin 5) := cc z i j * dv (pl z (ty z i) (ty z j)) (deriv (pl z (ty z i) (ty z j))) ‖x i - x j‖
lemma kpos (z i) : 0 ≤ kk z i := by unfold kk; /-> ⊢ 0 ≤ if z = 0 then if i = 0 then 0.5 / 966.1 else if i = 1 then 0.425 / 5506.63564 else if i = 4 then 75e-3 / 5506.63564 else 0.5 / 3670.48297 else if i = 0 then 0.99995 / 966.1 else if i = 1 then 0.99995 / 1836.15267 else 0.99995 / 3670.48297 -/ split_ifs <;> norm_num
lemma sos (z x b) (i : Fin 5) : kk z (ty z i) * ∑ l, FF z x i l ^ 2 ≤ ∑ j ∈ univ.erase i, ∑ k ∈ univ.erase i, GG z x b i j k := by
  simp only [GG, ← mul_sum]
  --> ⊢ … ≤ kk z (ty z ↑i) * ∑ i_1 ∈ univ.erase i, ∑ i_2 ∈ univ.erase i, ((ff z x i i_1 * ff z x i i_2 + hh z (ty z ↑i) (ty z ↑i_1) (ty z ↑i_2) (b i i_1) (b i i_2)) * cs x i i_1 i_2 + ss z (ty z ↑i) (ty z ↑i_1) (ty z ↑i_2) (b i i_1) (b i i_2))
  refine mul_le_mul_of_nonneg_left ?_ (kpos _ _)
  --> ⊢ ∑ l, FF z x i l ^ 2 ≤ …
  have : 0 ≤ (∑ c ∈ range 2, ∑ l, (∑ j ∈ univ.erase i, hv z (ty z i) (ty z j) (b i j) c * nn i j l x)^2) + ∑ c ∈ range 3, (∑ j ∈ univ.erase i, sv z (ty z i) (ty z j) (b i j) c)^2 := by positivity
  refine (le_add_of_nonneg_right this).trans_eq ?_
  --> ⊢ ∑ l, FF z x i l ^ 2 + (∑ c ∈ range 2, ∑ l, (∑ j ∈ univ.erase i, hv z (ty z ↑i) (ty z ↑j) (b i j) c * nn i j l x) ^ 2 + ∑ c ∈ range 3, (∑ j ∈ univ.erase i, sv z (ty z ↑i) (ty z ↑j) (b i j) c) ^ 2) = …
  simp only [FF, hh, ss, cs, sum_range_succ, sum_range_zero, zero_add, Fin.sum_univ_three]
  simp only [sq, sum_mul_sum, ← sum_add_distrib]
  exact sum_congr rfl fun j _ => sum_congr rfl fun k _ => by ring
lemma vert (H : Ce.Facts) {z} (hz : z < 2) {x : Cf} {b : Fin 5 → Fin 5 → ℕ} (B : ∀ i j, i ≠ j → Bin z (b i j) ‖x i - x j‖) {i j k} (ij : i ≠ j) (ik : i ≠ k) (jk : j ≠ k) :
    GG z x b i j k + GG z x b i k j ≤ k2 z (ty z i) * (cb z (b i j) (b i k) (b j k) (vm z (ty z i) (ty z j) (ty z k) (b i j) (b i k)) + vs z (ty z i) (ty z j) (ty z k) (b i j) (b i k)) := by
  have e : GG z x b i k j = GG z x b i j k := by simp only [GG, hh, ss, cs, mul_comm]
  have p := bpos H hz (B i j ij)
  --> p : 0 < ‖x i - x j‖
  have q := bpos H hz (B i k ik)
  --> q : 0 < ‖x i - x k‖
  have u : |cs x i j k| ≤ 1 := by
    have := sum_mul_sq_le_sq_mul_sq univ (nn i j · x) (nn i k · x)
    --> this : (∑ i_1, nn i j i_1 x * nn i k i_1 x) ^ 2 ≤ (∑ i_1, nn i j i_1 x ^ 2) * ∑ i_1, nn i k i_1 x ^ 2
    rwa [nn_sq (norm_sub_pos_iff.1 p), nn_sq (norm_sub_pos_iff.1 q), mul_one, sq_le_one_iff_abs_le_one] at this
  have C := cb_ok H hz (B i j ij) (B i k ik) (B j k jk) u (by
    --> ⊢ cs x i j k = (‖x i - x j‖ ^ 2 + ‖x i - x k‖ ^ 2 - ‖x j - x k‖ ^ 2) * (1 / (2 * ‖x i - x j‖ * ‖x i - x k‖))
    simp only [cs, nn, EuclideanSpace.real_norm_sq_eq, Fin.sum_univ_three, PiLp.sub_apply]; field) (vm z (ty z i) (ty z j) (ty z k) (b i j) (b i k))
  --> C : vm z (ty z ↑i) (ty z ↑j) (ty z ↑k) (b i j) (b i k) * cs x i j k ≤ cb z (b i j) (b i k) (b j k) (vm z (ty z ↑i) (ty z ↑j) (ty z ↑k) (b i j) (b i k))
  have K {f g m n d e u : ℝ} (a : |f-m| ≤ d) (b : |g-n| ≤ e) (c : |u| ≤ 1) : (m*(g-n)+(f-m)*n+(f-m)*(g-n))*u ≤ |m| * e+d * |n| +d*e := by
    have := (abs_nonneg _).trans a
    --> this : 0 ≤ d
    refine (le_abs_self _).trans ?_
    --> ⊢ |(m * (g - n) + (f - m) * n + (f - m) * (g - n)) * u| ≤ |m| * e + d * |n| + d * e
    rw [abs_mul]
    --> ⊢ |m * (g - n) + (f - m) * n + (f - m) * (g - n)| * |u| ≤ |m| * e + d * |n| + d * e
    refine (mul_le_of_le_one_right (abs_nonneg _) c).trans ((abs_add_three _ _ _).trans ?_)
    --> ⊢ |m * (g - n)| + |(f - m) * n| + |(f - m) * (g - n)| ≤ |m| * e + d * |n| + d * e
    simp only [abs_mul]; /-> ⊢ |m| * |g - n| + |f - m| * |n| + |f - m| * |g - n| ≤ |m| * e + d * |n| + d * e -/ gcongr
  have D := K (pl_near H hz (B i j ij) (ty z i) (ty z j)) (pl_near H hz (B i k ik) (ty z i) (ty z k)) u
  rw [e, ← two_mul, k2, GG, ← mul_assoc]
  --> ⊢ 2 * kk z (ty z ↑i) * ((ff z x i j * ff z x i k + hh z (ty z ↑i) (ty z ↑j) (ty z ↑k) (b i j) (b i k)) * cs x i j k + ss z (ty z ↑i) (ty z ↑j) (ty z ↑k) (b i j) (b i k)) ≤ 2 * kk z (ty z ↑i) * …
  refine mul_le_mul_of_nonneg_left ?_ (mul_nonneg zero_le_two (kpos _ _))
  --> ⊢ (ff z x i j * ff z x i k + hh z (ty z ↑i) (ty z ↑j) (ty z ↑k) (b i j) (b i k)) * cs x i j k + ss z (ty z ↑i) (ty z ↑j) (ty z ↑k) (b i j) (b i k) ≤ cb z (b i j) (b i k) (b j k) (vm z (ty z ↑i) (ty z ↑j) (ty z ↑k) (b i j) (b i k)) + vs z (ty z ↑i) (ty z ↑j) (ty z ↑k) (b i j) (b i k)
  unfold vs ff vm at *
  --> C : (fm z (ty z ↑i) (ty z ↑j) (b i j) * fm z (ty z ↑i) (ty z ↑k) (b i k) + hh z (ty z ↑i) (ty z ↑j) (ty z ↑k) (b i j) (b i k)) * cs x i j k ≤ cb z (b i j) (b i k) (b j k) (fm z (ty z ↑i) (ty z ↑j) (b i j) * fm z (ty z ↑i) (ty z ↑k) (b i k) + hh z (ty z ↑i) (ty z ↑j) (ty z ↑k) (b i j) (b i k))
  --> ⊢ (long)
  linarith
lemma types : ∀ z < 2, ∀ i j k : Fin 5, i < j → j < k → ∃ t : Fin 11, tz t = z ∧ ti t = ty z i ∧ tj t = ty z j ∧ tk t = ty z k := by
  intro z hz; /-> z : ℕ;  hz : z < 2 -/ interval_cases z <;> decide
set_option maxHeartbeats 2000000 in
lemma point (H : Ce.Facts) {z} (hz : z < 2) (X : ℝ → ℝ) : ∀ᵐ x : Cf,
    (∀ j : Fin 5, z = 1 ∨ j = 4 → ∀ b, Bin z b ‖x 1 - x j‖ → ‖x 1 - x j‖ ∉ Set.range (gx 1) → yv z b + zv z b / ‖x 1 - x j‖ ≤ X ‖x 1 - x j‖) →
    0 ≤ (∑ i : Fin 5, kk z (ty z i) * (∑ j ∈ univ.erase i, DD z x i j - ∑ l, FF z x i l ^ 2)) + particles.potential x +
      (z * (X ‖x 1 - x 2‖ + X ‖x 1 - x 3‖) + X ‖x 1 - x 4‖) := by
  have g : ∀ᵐ x : Cf, ∀ z b i j, i ≠ j → ‖x i - x j‖ ≠ gx z b := by
    simp only [ae_all_iff]; /-> ⊢ ∀ (i i_1 : ℕ) (i_2 i_3 : Fin 5), i_2 ≠ i_3 → ∀ᵐ (a : Cf), ‖a i_2 - a i_3‖ ≠ gx i i_1 -/ exact fun z b i j h => ae_ne _ h
  filter_upwards [g, ae_distinct] with x g hx hX
  --> x : Cf;  g : ∀ (z b : ℕ) (i j : Fin 5), i ≠ j → ‖x i - x j‖ ≠ gx z b
  --> hx : ∀ (i j : Fin 5), i ≠ j → x i ≠ x j
  --> hX : ∀ (j : Fin 5), z = 1 ∨ j = 4 → ∀ (b : ℕ), Bin z b ‖x 1 - x j‖ → ‖x 1 - x j‖ ∉ Set.range (gx 1) → yv z b + zv z b / ‖x 1 - x j‖ ≤ X ‖x 1 - x j‖
  replace g (z i j) (h : i ≠ j) : ‖x i - x j‖ ∉ Set.range (gx z) := fun ⟨b,e⟩ => g z b i j h e.symm
  obtain ⟨b, sy, B⟩ : ∃ b : Fin 5 → Fin 5 → ℕ, (∀ i j, b i j = b j i) ∧ ∀ i j, i ≠ j → Bin z (b i j) ‖x i - x j‖ := by
    choose! f hf using fun r => exb H hz (r := r)
    --> f : ℝ → ℕ;  hf : ∀ (r : ℝ), 0 < r → Bin z (f r) r
    exact ⟨fun i j => f ‖x i - x j‖, fun i j => congrArg f (norm_sub_rev _ _), fun i j h => hf _ (norm_sub_pos_iff.2 (hx i j h))⟩
  let m (i j k : Fin 5) := mv z (ty z i) (ty z j) (ty z k) (b i j)
  have T (i j k : Fin 5) : 0 ≤ if i < j ∧ j < k then m i j k + m i k j + m j k i - (GG z x b i j k + GG z x b i k j) - (GG z x b j i k + GG z x b j k i) - (GG z x b k i j + GG z x b k j i) else 0 := by
    split_ifs with e
    swap; /-> e : ¬(i < j ∧ j < k)  ⊢ 0 ≤ 0 -/ rfl
    --> e : i < j ∧ j < k
    --> ⊢ 0 ≤ m i j k + m i k j + m j k i - (GG z x b i j k + GG z x b i k j) - (GG z x b j i k + GG z x b j k i) - (GG z x b k i j + GG z x b k j i)
    obtain ⟨ij,jk⟩ := e
    --> ij : i < j;  jk : j < k
    have ik := ij.trans jk
    --> ik : i < k
    obtain ⟨t,t0,t1,t2,t3⟩ := types z hz i j k ij jk
    --> t : Fin 11;  t0 : tz ↑t = z;  t1 : ti ↑t = ty z ↑i;  t2 : tj ↑t = ty z ↑j;  t3 : tk ↑t = ty z ↑k
    have A1 := B i j ij.ne; have A2 := B i k ik.ne; have A3 := B j k jk.ne
    --> A1 : Bin z (b i j) ‖x i - x j‖;  A2 : Bin z (b i k) ‖x i - x k‖;  A3 : Bin z (b j k) ‖x j - x k‖
    have K := H.2.2.2.2.2.1 (b i j) (by have := A1.1; interval_cases z <;> omega) t t.2
    --> K : nb (tz ↑t) < b i j ∨ ∀ b_1 < nb (tz ↑t) + 1, ∀ c < nb (tz ↑t) + 1, 0 < far (tz ↑t) (b i j) b_1 c ∨ 0 < far (tz ↑t) (b i j) c b_1 ∨ 0 < far (tz ↑t) b_1 c (b i j) ∨ 0 ≤ tri (↑t) (tz ↑t) (ti ↑t) (tj ↑t) (tk ↑t) (b i j) b_1 c
    rw [t0,t1,t2,t3] at K
    --> K : nb z < b i j ∨ ∀ b_1 < nb z + 1, ∀ c < nb z + 1, 0 < far z (b i j) b_1 c ∨ 0 < far z (b i j) c b_1 ∨ 0 < far z b_1 c (b i j) ∨ 0 ≤ tri (↑t) z (ty z ↑i) (ty z ↑j) (ty z ↑k) (b i j) b_1 c
    have tr (i j k) := norm_sub_le_norm_sub_add_norm_sub (x i) (x j) (x k)
    --> tr : ∀ (i j k : Fin 5), ‖x i - x k‖ ≤ ‖x i - x j‖ + ‖x j - x k‖
    have L := (((K.resolve_left A1.1.not_gt _ (Nat.lt_succ_of_le A2.1) _ (Nat.lt_succ_of_le A3.1)).resolve_left
      (far_ok H hz A1 A2 A3 (by rw [norm_sub_rev (x i) (x j)]; apply tr))).resolve_left (far_ok H hz A1 A3 A2 (tr _ _ _))).resolve_left
      (far_ok H hz A2 A3 A1 (by rw [norm_sub_rev (x j) (x k)]; /-> ⊢ ‖x i - x j‖ ≤ ‖x i - x k‖ + ‖x k - x j‖ -/ apply tr))
    --> L : 0 ≤ tri (↑t) z (ty z ↑i) (ty z ↑j) (ty z ↑k) (b i j) (b i k) (b j k)
    simp only [tri, vt, vv, t0,t1,t2,t3, Nat.reduceEqDiff, ↓reduceIte] at L
    have v1 := vert H hz B ij.ne ik.ne jk.ne
    --> v1 : GG z x b i j k + GG z x b i k j ≤ k2 z (ty z ↑i) * (cb z (b i j) (b i k) (b j k) (vm z (ty z ↑i) (ty z ↑j) (ty z ↑k) (b i j) (b i k)) + vs z (ty z ↑i) (ty z ↑j) (ty z ↑k) (b i j) (b i k))
    have v2 := vert H hz B ij.ne' jk.ne ik.ne
    --> v2 : GG z x b j i k + GG z x b j k i ≤ k2 z (ty z ↑j) * (cb z (b j i) (b j k) (b i k) (vm z (ty z ↑j) (ty z ↑i) (ty z ↑k) (b j i) (b j k)) + vs z (ty z ↑j) (ty z ↑i) (ty z ↑k) (b j i) (b j k))
    have v3 := vert H hz B ik.ne' jk.ne' ij.ne
    --> v3 : GG z x b k i j + GG z x b k j i ≤ k2 z (ty z ↑k) * (cb z (b k i) (b k j) (b i j) (vm z (ty z ↑k) (ty z ↑i) (ty z ↑j) (b k i) (b k j)) + vs z (ty z ↑k) (ty z ↑i) (ty z ↑j) (b k i) (b k j))
    rw [sy j i] at v2; rw [sy k i, sy k j] at v3
    --> v2 : GG z x b j i k + GG z x b j k i ≤ k2 z (ty z ↑j) * (cb z (b i j) (b j k) (b i k) (vm z (ty z ↑j) (ty z ↑i) (ty z ↑k) (b i j) (b j k)) + vs z (ty z ↑j) (ty z ↑i) (ty z ↑k) (b i j) (b j k))
    --> v3 : GG z x b k i j + GG z x b k j i ≤ k2 z (ty z ↑k) * (cb z (b i k) (b j k) (b i j) (vm z (ty z ↑k) (ty z ↑i) (ty z ↑j) (b i k) (b j k)) + vs z (ty z ↑k) (ty z ↑i) (ty z ↑j) (b i k) (b j k))
    simp only [m]; /-> ⊢ 0 ≤ mv z (ty z ↑i) (ty z ↑j) (ty z ↑k) (b i j) + mv z (ty z ↑i) (ty z ↑k) (ty z ↑j) (b i k) + mv z (ty z ↑j) (ty z ↑k) (ty z ↑i) (b j k) - (GG z x b i j k + GG z x b i k j) - (GG z x b j i k + GG z x b j k i) - (GG z x b k i j + GG z x b k j i) -/ linarith only [L,v1,v2,v3]
  have P (i j : Fin 5) : 0 ≤ if i < j then kk z (ty z i) * DD z x i j + kk z (ty z j) * DD z x j i - GG z x b i j j - GG z x b j i i - (∑ k, if k = i ∨ k = j then 0 else m i j k) + qq i * qq j / ‖x i - x j‖ + spc z i j * X ‖x i - x j‖ else 0 := by
    by_cases e : i < j
    swap; /-> e : ¬i < j -/ simp [e]
    --> e : i < j
    rw [if_pos e]
    --> ⊢ 0 ≤ (kk z (ty z ↑i) * DD z x i j + kk z (ty z ↑j) * DD z x j i - GG z x b i j j - GG z x b j i i - ∑ k, if k = i ∨ k = j then 0 else m i j k) + qq i * qq j / ‖x i - x j‖ + spc z ↑i ↑j * X ‖x i - x j‖
    have A := B i j e.ne
    --> A : Bin z (b i j) ‖x i - x j‖
    have L := lin_ok A (bpos H hz A) ((H.2.1 z hz i i.2 j j.2 _ (Nat.lt_succ_of_le A.1)).resolve_left (not_le.2 e))
    have R (k l) := mul_le_mul_of_nonneg_left (ric_ge H hz A (g z i j e.ne) k l (cc z i j)) (kpos z k)
    --> R : ∀ (k l : ℕ), kk z k * (ry z k l (b i j) (cc z ↑i ↑j) + rz z k l (b i j) (cc z ↑i ↑j) / ‖x i - x j‖) ≤ kk z k * ric z k l (cc z ↑i ↑j) ‖x i - x j‖
    have r1 := R (ty z i) (ty z j); have r2 := R (ty z j) (ty z i)
    --> r1 : kk z (ty z ↑i) * (ry z (ty z ↑i) (ty z ↑j) (b i j) (cc z ↑i ↑j) + rz z (ty z ↑i) (ty z ↑j) (b i j) (cc z ↑i ↑j) / ‖x i - x j‖) ≤ kk z (ty z ↑i) * ric z (ty z ↑i) (ty z ↑j) (cc z ↑i ↑j) ‖x i - x j‖
    --> r2 : kk z (ty z ↑j) * (ry z (ty z ↑j) (ty z ↑i) (b i j) (cc z ↑i ↑j) + rz z (ty z ↑j) (ty z ↑i) (b i j) (cc z ↑i ↑j) / ‖x i - x j‖) ≤ kk z (ty z ↑j) * ric z (ty z ↑j) (ty z ↑i) (cc z ↑i ↑j) ‖x i - x j‖
    have ms : msum z i j (b i j) = ∑ k, if k = i ∨ k = j then 0 else m i j k := by simp [msum, sum_range, m, Fin.val_inj]
    have S : spc z i j * (yv z (b i j) + zv z (b i j) / ‖x i - x j‖) ≤ spc z i j * X ‖x i - x j‖ := by
      unfold spc; split_ifs with w
      --> w : ↑i = 1 ∧ (z = 1 ∨ ↑j = 4)  ⊢ 1 * (yv z (b i j) + zv z (b i j) / ‖x i - x j‖) ≤ 1 * X ‖x i - x j‖
      · obtain rfl : i = 1 := Fin.ext w.1
        --> ⊢ 1 * (yv z (b 1 j) + zv z (b 1 j) / ‖x 1 - x j‖) ≤ 1 * X ‖x 1 - x j‖
        simpa using hX j (by omega) _ A (g 1 1 j e.ne)
      --> w : ¬(↑i = 1 ∧ (z = 1 ∨ ↑j = 4))
      --> ⊢ 0 * (yv z (b i j) + zv z (b i j) / ‖x i - x j‖) ≤ 0 * X ‖x i - x j‖
      · simp
    have ch (i : Fin 5) : chg i = qq i := by fin_cases i <;> norm_num [chg, qq]
    have c1 (i j) (h : i ≠ j) : cs x i j j = 1 := by simpa only [cs, sq] using nn_sq (hx i j h)
    have c2 : cc z j i = cc z i j := by simp only [cc, mul_comm]
    simp only [GG, DD, ff, c1 i j e.ne, c1 j i e.ne', c2, sy j i, norm_sub_rev (x j) (x i), ms, ch, dg, ric, div_eq_mul_inv] at L r1 r2 S ⊢
    --> r1 : kk z (ty z ↑i) * (… + … * ‖x i - x j‖⁻¹) ≤ kk z (ty z ↑i) * (cc z ↑i ↑j * dv (pl z (ty z ↑i) (ty z ↑j)) (deriv (pl z (ty z ↑i) (ty z ↑j))) ‖x i - x j‖ - pl z (ty z ↑i) (ty z ↑j) ‖x i - x j‖ ^ 2)
    --> r2 : kk z (ty z ↑j) * (… + … * ‖x i - x j‖⁻¹) ≤ kk z (ty z ↑j) * (cc z ↑i ↑j * dv (pl z (ty z ↑j) (ty z ↑i)) (deriv (pl z (ty z ↑j) (ty z ↑i))) ‖x i - x j‖ - pl z (ty z ↑j) (ty z ↑i) ‖x i - x j‖ ^ 2)
    --> S : spc z ↑i ↑j * (yv z (b i j) + zv z (b i j) * ‖x i - x j‖⁻¹) ≤ spc z ↑i ↑j * X ‖x i - x j‖
    --> ⊢ (long)
    linarith only [L,r1,r2,S]
  have T' := sum_nonneg (s := univ) fun i _ => sum_nonneg (s := univ) fun j _ => sum_nonneg (s := univ) fun k _ => T i j k
  --> T' : 0 ≤ ∑ i, ∑ i_1, ∑ i_2, if i < i_1 ∧ i_1 < i_2 then m i i_1 i_2 + m i i_2 i_1 + m i_1 i_2 i - (GG z x b i i_1 i_2 + GG z x b i i_2 i_1) - (GG z x b i_1 i i_2 + GG z x b i_1 i_2 i) - (GG z x b i_2 i i_1 + GG z x b i_2 i_1 i) else 0
  have P' := sum_nonneg (s := univ) fun i _ => sum_nonneg (s := univ) fun j _ => P i j
  --> P' : 0 ≤ ∑ i, ∑ i_1, if i < i_1 then (kk z (ty z ↑i) * DD z x i i_1 + kk z (ty z ↑i_1) * DD z x i_1 i - GG z x b i i_1 i_1 - GG z x b i_1 i i - ∑ k, if k = i ∨ k = i_1 then 0 else m i i_1 k) + qq i * qq i_1 / ‖x i - x i_1‖ + spc z ↑i ↑i_1 * X ‖x i - x i_1‖ else 0
  have S := sum_le_sum (s := univ) fun i _ => sos z x b i
  --> S : ∑ i, kk z (ty z ↑i) * ∑ l, FF z x i l ^ 2 ≤ ∑ i, ∑ j ∈ univ.erase i, ∑ k ∈ univ.erase i, GG z x b i j k
  clear_value m
  have Z : z * (X ‖x 1 - x 2‖ + X ‖x 1 - x 3‖) + X ‖x 1 - x 4‖ = ∑ i : Fin 5, ∑ j, if i < j then spc z i j * X ‖x i - x j‖ else 0 := by
    simp only [Fin.sum_univ_five]; interval_cases z <;> simp [spc]
  rw [Z, pot']
  --> ⊢ 0 ≤ (… + ∑ i, ∑ j, if i < j then qq i * qq j / ‖x i - x j‖ else 0) + ∑ i, ∑ j, if i < j then spc z ↑i ↑j * X ‖x i - x j‖ else 0
  simp only [sum_erase_eq_sub (mem_univ _), Fin.sum_univ_five, Fin.reduceLT, Fin.reduceEq, lt_self_iff_false, and_true, and_false, or_true, or_false, ↓reduceIte, add_zero, zero_add] at T' P' S ⊢
  linarith only [T',P',S]
def dd (z : ℕ) (i j : Fin 5) : ℝ := if i = j then 1 else 1 - cc z i j
def NN (z : ℕ) (u : Cf → ℝ) (x : Cf) := ∑ i : Fin 5, kk z (ty z i) * ((∑ j ∈ univ.erase i, DD z x i j) * u x + ∑ l, FF z x i l * pd (dir (dd z i) l) u x)
lemma nulN (H : Ce.Facts) {z} (hz : z < 2) {u} (hu : Trial u) : Null (NN z u) := by
  refine Null.sum _ fun i _ => Null.mul ?_ _
  --> i : Fin 5;  x✝ : i ∈ univ
  --> ⊢ Null fun x => (∑ j ∈ univ.erase i, DD z x i j) * u x + ∑ l, FF z x i l * pd (dir (dd z i) l) u x
  convert Null.sum (univ.erase i) fun j hj => nul (rpl H hz (ty z i) (ty z j)) (ne_of_mem_erase hj).symm (dd z i) hu using 2 with x
  --> x : Cf
  --> ⊢ … = ∑ i_1 ∈ univ.erase i, ((dd z i i - dd z i i_1) * dv (pl z (ty z ↑i) (ty z ↑i_1)) (deriv (pl z (ty z ↑i) (ty z ↑i_1))) ‖x i - x i_1‖ * u x + ∑ k, pl z (ty z ↑i) (ty z ↑i_1) ‖x i - x i_1‖ * nn i i_1 k x * pd (dir (dd z i) k) u x)
  simp only [FF, sum_mul]
  --> ⊢ ∑ i_1 ∈ univ.erase i, DD z x i i_1 * u x + ∑ l, ∑ i_1 ∈ univ.erase i, ff z x i i_1 * nn i i_1 l x * pd (dir (dd z i) l) u x = …
  rw [sum_comm, ← sum_add_distrib]
  --> ⊢ ∑ x_1 ∈ univ.erase i, (DD z x i x_1 * u x + ∑ x_2, ff z x i x_1 * nn i x_1 x_2 x * pd (dir (dd z i) x_2) u x) = …
  exact sum_congr rfl fun j hj => by simp [DD, ff, dd, (ne_of_mem_erase hj).symm]
def TT (z : ℕ) (ψ : Cf → ℝ) (x : Cf) := ∑ i : Fin 5, kk z (ty z i) * ∑ l, pd (dir (dd z i) l) ψ x ^ 2
lemma sqN {z u ψ x} {g : ℝ} (hg : 0 ≤ g) (e : u x = g * ψ x ^ 2) (d : ∀ i l, pd (dir (dd z i) l) u x = 2*g*ψ x*pd (dir (dd z i) l) ψ x) :
    g * ψ x ^ 2 * (∑ i : Fin 5, kk z (ty z i) * (∑ j ∈ univ.erase i, DD z x i j - ∑ l, FF z x i l ^ 2)) ≤ g * TT z ψ x + NN z u x := by
  rw [TT, NN, mul_sum, mul_sum, ← sum_add_distrib]
  --> ⊢ ∑ i, g * ψ x ^ 2 * (kk z (ty z ↑i) * …) ≤ ∑ x_1, (g * (kk z (ty z ↑x_1) * ∑ l, pd (dir (dd z x_1) l) ψ x ^ 2) + kk z (ty z ↑x_1) * ((∑ j ∈ univ.erase x_1, DD z x x_1 j) * u x + ∑ l, FF z x x_1 l * pd (dir (dd z x_1) l) u x))
  refine sum_le_sum fun i _ => ?_
  --> i : Fin 5;  x✝ : i ∈ univ
  --> ⊢ … ≤ g * (kk z (ty z ↑i) * ∑ l, pd (dir (dd z i) l) ψ x ^ 2) + kk z (ty z ↑i) * ((∑ j ∈ univ.erase i, DD z x i j) * u x + ∑ l, FF z x i l * pd (dir (dd z i) l) u x)
  have := kpos z (ty z i)
  --> this : 0 ≤ kk z (ty z ↑i)
  have : 0 ≤ kk z (ty z i) * g * ∑ l, (pd (dir (dd z i) l) ψ x + FF z x i l * ψ x)^2 := by positivity
  simp only [e, d, Fin.sum_univ_three] at this ⊢
  --> this : 0 ≤ kk z (ty z ↑i) * g * ((pd (dir (dd z i) 0) ψ x + FF z x i 0 * ψ x) ^ 2 + (pd (dir (dd z i) 1) ψ x + FF z x i 1 * ψ x) ^ 2 + (pd (dir (dd z i) 2) ψ x + FF z x i 2 * ψ x) ^ 2)
  --> ⊢ (long)
  linarith
end W
end
end

-- Module Mi
section
noncomputable section
namespace W
open QM Numerics Finset
def ww (r : ℝ) := max 0 (2 * pl 1 3 3 r * pl 1 3 4 r - deriv (pl 1 3 4) r) / r^2
lemma www (H : Ce.Facts) (j : Fin 5) : Weight fun x : Cf => ww ‖x 1 - x j‖ :=
  (sl ((Slow.const 0).max ((((tpl 1 3 3).slow.const_mul 2).mul (tpl 1 3 4).slow).sub (rpl H one_lt_two 3 4).s')) 1 j).div_weight (by fun_prop)
lemma iw {V ψ : Cf → ℝ} (h : Weight V) (t : Trial ψ) : Integrable fun x => V x * ψ x ^ 2 := by fun_prop
lemma tst {ψ} (h : particles.IsState ψ) : Test ψ := ⟨h.1,h.2.1⟩
lemma stepB (H : Ce.Facts) (hE : particles.groundEnergy < -1) {ψ} (h : particles.IsState ψ) (e : particles.energy ψ ≤ particles.groundEnergy + 1e-12) :
    mean (fun x => ww ‖x 1 - x 2‖) ψ + mean (fun x => ww ‖x 1 - x 3‖) ψ + mean (fun x => ww ‖x 1 - x 4‖) ψ ≤ 3 * cu := by
  have T := (tst h).trial
  --> T : Trial ψ
  have i2 := iw (www H 2) T; have i3 := iw (www H 3) T; have i4 := iw (www H 4) T
  --> i2 : Integrable (fun x => ww ‖x 1 - x 2‖ * ψ x ^ 2) volume
  --> i3 : Integrable (fun x => ww ‖x 1 - x 3‖ * ψ x ^ 2) volume
  --> i4 : Integrable (fun x => ww ‖x 1 - x 4‖ * ψ x ^ 2) volume
  have j1 := (rkin T particles.mass).integrable.const_mul 1.9999
  --> j1 : Integrable (fun x => 1.9999 * kinetic particles.mass ψ x) volume
  have j2 := iw wpot T; have j3 := iw (Weight.const (3*cu)) T
  --> j2 : Integrable (fun x => particles.potential x * ψ x ^ 2) volume
  --> j3 : Integrable (fun x => 3 * cu * ψ x ^ 2) volume
  have L := (nulN H one_lt_two (T.pow 2)).le ((i2.fun_add i3).fun_add i4) ((j1.fun_add j2).fun_add j3) (by
    --> ⊢ ∀ᵐ (x : Cf), ww ‖x 1 - x 2‖ * ψ x ^ 2 + ww ‖x 1 - x 3‖ * ψ x ^ 2 + ww ‖x 1 - x 4‖ * ψ x ^ 2 ≤ 1.9999 * kinetic particles.mass ψ x + particles.potential x * ψ x ^ 2 + 3 * cu * ψ x ^ 2 + NN 1 (fun x => ψ x ^ 2) x
    filter_upwards [point H one_lt_two fun r => cu - ww r] with x hx
    --> x : Cf
    --> hx : (∀ (j : Fin 5), 1 = 1 ∨ j = 4 → ∀ (b : ℕ), Bin 1 b ‖x 1 - x j‖ → ‖x 1 - x j‖ ∉ Set.range (gx 1) → yv 1 b + zv 1 b / ‖x 1 - x j‖ ≤ cu - ww ‖x 1 - x j‖) → 0 ≤ ∑ i, kk 1 (ty 1 ↑i) * (∑ j ∈ univ.erase i, DD 1 x i j - ∑ l, FF 1 x i l ^ 2) + particles.potential x + (↑1 * (cu - ww ‖x 1 - x 2‖ + (cu - ww ‖x 1 - x 3‖)) + (cu - ww ‖x 1 - x 4‖))
    have p := mul_nonneg (sq_nonneg (ψ x)) (hx (by
      --> ⊢ ∀ (j : Fin 5), 1 = 1 ∨ j = 4 → ∀ (b : ℕ), Bin 1 b ‖x 1 - x j‖ → ‖x 1 - x j‖ ∉ Set.range (gx 1) → yv 1 b + zv 1 b / ‖x 1 - x j‖ ≤ cu - ww ‖x 1 - x j‖
      intro j _ b
      --> j : Fin 5;  a✝ : 1 = 1 ∨ j = 4;  b : ℕ
      generalize ‖x 1 - x j‖ = r
      --> r : ℝ  ⊢ Bin 1 b r → r ∉ Set.range (gx 1) → yv 1 b + zv 1 b / r ≤ cu - ww r
      intro B g
      --> B : Bin 1 b r;  g : r ∉ Set.range (gx 1)
      have r0 := bpos H one_lt_two B
      --> r0 : 0 < r
      obtain ⟨a1,a2,a3,a4⟩ := H.2.2.2.1 b (Nat.lt_succ_of_le B.1)
      --> a1 : 0 ≤ fv 1 3 4 b;  a2 : yv 1 b = cu;  a3 : zv 1 b ≤ 0
      --> a4 : 0 ≤ lin 1 b (-zv 1 b - ph b * slp 1 3 4 b) (slp 1 3 4 b - ph b * (fv 1 3 4 b - slp 1 3 4 b * gx 1 b))
      have a5 := (H.2.2.2.1 (nx 1 b) (by have := B.1; unfold nx; split_ifs <;> omega)).1
      --> a5 : 0 ≤ fv 1 3 4 (nx 1 b)
      have P0 : 0 ≤ pl 1 3 4 r := by
        have := (abs_le.1 (pl_near H one_lt_two B 3 4)).1
        --> this : -fe 1 3 4 b ≤ pl 1 3 4 r - fm 1 3 4 b
        unfold fe fm at this
        --> this : -(|fv 1 3 4 (nx 1 b) - fv 1 3 4 b| / 2) ≤ pl 1 3 4 r - (fv 1 3 4 (nx 1 b) + fv 1 3 4 b) / 2
        rcases abs_choice (fv 1 3 4 (nx 1 b) - fv 1 3 4 b) with k | k <;> linarith
      have f : 2 * pl 1 3 3 r ≤ ph b := by unfold ph; /-> ⊢ 2 * pl 1 3 3 r ≤ 2 * (fm 1 3 3 b + fe 1 3 3 b) -/ linarith [(abs_le.1 (pl_near H one_lt_two B 3 3)).2]
      have l := mul_nonneg (lin_ok B r0 a4) r0.le
      --> l : 0 ≤ (-zv 1 b - ph b * slp 1 3 4 b + (slp 1 3 4 b - ph b * (fv 1 3 4 b - slp 1 3 4 b * gx 1 b)) / r) * r
      rw [add_mul, div_mul_cancel₀ _ r0.ne'] at l
      --> l : 0 ≤ (-zv 1 b - ph b * slp 1 3 4 b) * r + (slp 1 3 4 b - ph b * (fv 1 3 4 b - slp 1 3 4 b * gx 1 b))
      have : ww r ≤ (-zv 1 b * r) / r^2 := by
        refine div_le_div_of_nonneg_right (max_le (by nlinarith) ?_) (sq_nonneg _)
        --> ⊢ 2 * pl 1 3 3 r * pl 1 3 4 r - deriv (pl 1 3 4) r ≤ -zv 1 b * r
        have := mul_le_mul_of_nonneg_right f P0
        --> this : 2 * pl 1 3 3 r * pl 1 3 4 r ≤ ph b * pl 1 3 4 r
        rw [(pl_d H one_lt_two B g 3 4).deriv]
        --> ⊢ 2 * pl 1 3 3 r * pl 1 3 4 r - slp 1 3 4 b ≤ -zv 1 b * r
        rw [pl_eq H one_lt_two B 3 4] at this ⊢
        --> this : 2 * pl 1 3 3 r * (fv 1 3 4 b + slp 1 3 4 b * (r - gx 1 b)) ≤ ph b * (fv 1 3 4 b + slp 1 3 4 b * (r - gx 1 b))
        --> ⊢ 2 * pl 1 3 3 r * (fv 1 3 4 b + slp 1 3 4 b * (r - gx 1 b)) - slp 1 3 4 b ≤ -zv 1 b * r
        linarith
      rw [show (-zv 1 b * r) / r^2 = -(zv 1 b / r) by field] at this
      --> this : ww r ≤ -(zv 1 b / r)
      linarith))
    --> p : 0 ≤ ψ x ^ 2 * (∑ i, kk 1 (ty 1 ↑i) * (∑ j ∈ univ.erase i, DD 1 x i j - ∑ l, FF 1 x i l ^ 2) + particles.potential x + (↑1 * (cu - ww ‖x 1 - x 2‖ + (cu - ww ‖x 1 - x 3‖)) + (cu - ww ‖x 1 - x 4‖)))
    have q := sqN (z := 1) (u := fun x => ψ x ^ 2) (ψ := ψ) (x := x) zero_le_one (by ring) (fun i l => by rw [pd_pow ((tst h).differentiable x)]; /-> i : Fin 5;  l : Fin 3  ⊢ ↑2 * ψ x ^ (2 - 1) * pd (dir (dd 1 i) l) ψ x = 2 * 1 * ψ x * pd (dir (dd 1 i) l) ψ x -/ simp)
    --> q : 1 * ψ x ^ 2 * ∑ i, kk 1 (ty 1 ↑i) * (∑ j ∈ univ.erase i, DD 1 x i j - ∑ l, FF 1 x i l ^ 2) ≤ 1 * TT 1 ψ x + NN 1 (fun x => ψ x ^ 2) x
    have t : TT 1 ψ x = 1.9999 * kinetic particles.mass ψ x := by
      simp only [TT, kinetic_eq, gradSqOf, pd_dir, Fin.sum_univ_five]
      simp [dd, cc, kk, ty, particles, moving]; ring
    rw [t] at q; rw [Nat.cast_one] at p
    --> p : 0 ≤ ψ x ^ 2 * (… + (1 * … + (cu - ww ‖x 1 - x 4‖)))
    --> q : … ≤ 1 * (1.9999 * kinetic particles.mass ψ x) + NN 1 (fun x => ψ x ^ 2) x
    linarith)
  --> L : ∫ (x : Cf), ww ‖x 1 - x 2‖ * ψ x ^ 2 + ww ‖x 1 - x 3‖ * ψ x ^ 2 + ww ‖x 1 - x 4‖ * ψ x ^ 2 ≤ ∫ (x : Cf), 1.9999 * kinetic particles.mass ψ x + particles.potential x * ψ x ^ 2 + 3 * cu * ψ x ^ 2
  rw [integral_add (i2.fun_add i3) i4, integral_add i2 i3, integral_add (j1.fun_add j2) j3, integral_add j1 j2, integral_const_mul, integral_const_mul, h.2.2.2] at L
  --> L : ((∫ (a : Cf), ww ‖a 1 - a 2‖ * ψ a ^ 2) + ∫ (a : Cf), ww ‖a 1 - a 3‖ * ψ a ^ 2) + ∫ (a : Cf), ww ‖a 1 - a 4‖ * ψ a ^ 2 ≤ ((1.9999 * ∫ (a : Fin 5 → Space), kinetic particles.mass ψ a) + ∫ (a : Fin 5 → Space), particles.potential a * ψ a ^ 2) + 3 * cu * 1
  have s := scal h (t := 0.99999) (by norm_num)
  --> s : particles.groundEnergy ≤ (0.99999 ^ 2 * ∫ (x : Fin 5 → Space), kinetic particles.mass ψ x) + 0.99999 * ∫ (x : Fin 5 → Space), particles.potential x * ψ x ^ 2
  rw [esplit T] at e
  --> e : (∫ (x : Fin 5 → Space), kinetic particles.mass ψ x) + ∫ (x : Fin 5 → Space), particles.potential x * ψ x ^ 2 ≤ particles.groundEnergy + 1e-12
  unfold mean; /-> ⊢ ((∫ (x : Fin 5 → Space), (fun x => ww ‖x 1 - x 2‖) x * ψ x ^ 2) + ∫ (x : Fin 5 → Space), (fun x => ww ‖x 1 - x 3‖) x * ψ x ^ 2) + ∫ (x : Fin 5 → Space), (fun x => ww ‖x 1 - x 4‖) x * ψ x ^ 2 ≤ 3 * cu -/ linarith
lemma stepB' (H : Ce.Facts) (hE : particles.groundEnergy < -1) {c} (h : ∀ᶠ ψ in nearGround particles, c ≤ mean (fun x => ww ‖x 1 - x 4‖) ψ) : c ≤ cu := by
  obtain ⟨ε, e0, h⟩ := eventually_nearGround.1 h
  --> ε : ℝ;  e0 : ε > 0
  --> h : ∀ (ψ : (Fin 5 → Space) → ℝ), particles.IsState ψ → particles.energy ψ ≤ particles.groundEnergy + ε → …
  have := reg.neBot
  --> this : (nearGround particles).NeBot
  obtain ⟨ψ, s, e⟩ := (eventually_nearGround (S := particles).2 ⟨min ε 1e-12, by positivity, fun ψ a b => And.intro a b⟩).exists
  --> ψ : Config 5 → ℝ;  s : particles.IsState ψ
  --> e : particles.energy ψ ≤ particles.groundEnergy + min ε 1e-12
  have e1 : particles.energy ψ ≤ particles.groundEnergy + ε := by linarith [min_le_left ε 1e-12]
  have K (j) (hj : j = 2 ∨ j = 3) : c ≤ mean (fun x => ww ‖x 1 - x j‖) ψ := by
    refine (h _ (swp s j hj).1 ((swp s j hj).2.trans_le e1)).trans_eq (Eq.trans ?_ (integral_relabel (Equiv.swap j 4) _))
    --> ⊢ (mean (fun x => ww ‖x 1 - x 4‖) fun x => ψ (x ∘ ⇑(Equiv.swap j 4))) = ∫ (x : Config 5), (fun x => ww ‖x 1 - x j‖) (x ∘ ⇑(Equiv.swap j 4)) * ψ (x ∘ ⇑(Equiv.swap j 4)) ^ 2
    rcases hj with rfl | rfl <;> simp [mean, Equiv.swap_apply_def]
  linarith [K 2 (by simp), K 3 (by simp), h ψ s e1, stepB H hE s (by linarith [min_le_right ε 1e-12])]
def FI (g ψ : Cf → ℝ) (x : Cf) := g x * kinetic particles.mass ψ x + (particles.potential x - particles.groundEnergy) * (g x * ψ x ^ 2) +
  ψ x * ∑ i, ∑ k, pd (unitOf i k) g x * pd (unitOf i k) ψ x / (2 * particles.mass i)
lemma iFI {g ψ} (hg : Tempered g) (T : Trial ψ) : Integrable (FI g ψ) := by
  have := (hg.weight.mul_rapid (rkin T particles.mass)).integrable
  --> this : Integrable (fun x => g x * kinetic particles.mass ψ x) volume
  exact (this.fun_add (by fun_prop)).fun_add (by fun_prop)
lemma stat {g : Cf → ℝ} {K} (hg : LipschitzWith K g) {C} (hC : ∀ x, g x ≤ C) {η : ℝ} (hη : 0 < η) :
    ∀ᶠ ψ in nearGround particles, ∫ x, FI g ψ x ≤ η := by
  have tg := Tempered.of_lipschitz hg
  --> tg : Tempered g
  have mp (i) : 0 < particles.mass i := by fin_cases i <;> norm_num [particles, moving]
  obtain ⟨D, hD⟩ : ∃ D, ∀ x, kinetic particles.mass g x ≤ D := by
    refine ⟨∑ i, (∑ k, (K * ‖unitOf i k‖)^2) / (2 * particles.mass i), fun x => ?_⟩
    --> x : Fin 5 → Space
    --> ⊢ kinetic particles.mass g x ≤ ∑ i, (∑ k, (↑K * ‖unitOf i k‖) ^ 2) / (2 * particles.mass i)
    rw [kinetic_eq]
    --> ⊢ ∑ i, gradSqOf i g x / (2 * particles.mass i) ≤ ∑ i, (∑ k, (↑K * ‖unitOf i k‖) ^ 2) / (2 * particles.mass i)
    refine sum_le_sum fun i _ => div_le_div_of_nonneg_right (sum_le_sum fun k _ => ?_) (by linarith [mp i])
    --> i : Fin 5;  x✝¹ : i ∈ univ;  k : Fin 3;  x✝ : k ∈ univ
    --> ⊢ pd (unitOf i k) g x ^ 2 ≤ (↑K * ‖unitOf i k‖) ^ 2
    exact sq_le_sq.2 (le_trans ((fderiv ℝ g x).le_of_opNorm_le (norm_fderiv_le_of_lipschitz ℝ hg) _) (le_abs_self _))
  have ev (a b : ℝ) (h : 0 < b) : ∀ᶠ t in nhds (0:ℝ), t*a < b := ((continuous_mul_const a).tendsto' 0 0 (zero_mul _)).eventually_lt_const h
  obtain ⟨t, t0, t1, t2⟩ := ((ev C (1/2) (by norm_num)).and (ev D (η/2) (by positivity))).exists_gt
  --> t : ℝ;  t0 : 0 < t;  t1 : t * C < 1 / 2;  t2 : t * D < η / 2
  have lb (x) : 1/2 ≤ 1 - t * g x := by nlinarith [hC x]
  have tγ : Tempered fun x => √(1 - t * g x) := Tempered.sqrt (by fun_prop) (by norm_num) lb
  refine eventually_nearGround.2 ⟨t*η/2, by positivity, fun ψ h e => ?_⟩
  --> ψ : (Fin 5 → Space) → ℝ;  h : particles.IsState ψ
  --> e : particles.energy ψ ≤ particles.groundEnergy + t * η / 2
  have T := (tst h).trial
  --> T : Trial ψ
  have U := T.tempered_mul tγ
  --> U : Trial fun x => √(1 - t * g x) * ψ x
  have I {u} (T : Trial u) := ((rkin T particles.mass).integrable.fun_add (iw wpot T))
  --> I : ∀ {u : Cf → ℝ}, Trial u → Integrable (fun i => kinetic particles.mass u i + particles.potential i * u i ^ 2) volume
  have J {u} (T : Trial u) := iw (Weight.const (-particles.groundEnergy)) T
  --> J : ∀ {u : Cf → ℝ}, Trial u → Integrable (fun x => -particles.groundEnergy * u x ^ 2) volume
  have a := (iFI tg T).const_mul t
  --> a : Integrable (fun x => t * FI g ψ x) volume
  have b := iw (Weight.const (t^2*D)) T
  --> b : Integrable (fun x => t ^ 2 * D * ψ x ^ 2) volume
  have L := integral_mono_ae (((I U).fun_add (J U)).fun_add a) (((I T).fun_add (J T)).fun_add b) (by
    --> ⊢ (fun i => kinetic particles.mass (fun x => √(1 - t * g x) * ψ x) i + particles.potential i * (√(1 - t * g i) * ψ i) ^ 2 + -particles.groundEnergy * (√(1 - t * g i) * ψ i) ^ 2 + t * FI g ψ i) ≤ᵐ[volume] fun i => kinetic particles.mass ψ i + particles.potential i * ψ i ^ 2 + -particles.groundEnergy * ψ i ^ 2 + t ^ 2 * D * ψ i ^ 2
    filter_upwards [tg.ae_differentiableAt, tγ.ae_differentiableAt] with x d1 d2
    --> x : Fin 5 → Space;  d1 : DifferentiableAt ℝ g x;  d2 : DifferentiableAt ℝ (fun x => √(1 - t * g x)) x
    --> ⊢ kinetic particles.mass (fun x => √(1 - t * g x) * ψ x) x + particles.potential x * (√(1 - t * g x) * ψ x) ^ 2 + -particles.groundEnergy * (√(1 - t * g x) * ψ x) ^ 2 + t * FI g ψ x ≤ kinetic particles.mass ψ x + particles.potential x * ψ x ^ 2 + -particles.groundEnergy * ψ x ^ 2 + t ^ 2 * D * ψ x ^ 2
    have p : 0 < 1 - t * g x := by linarith [lb x]
    have d (v) := pd_comp (v := v) ((((hasDerivAt_id' (g x)).const_mul t).const_sub 1).sqrt p.ne') d1
    --> d : ∀ (v : Fin 5 → Space), pd v (fun y => √(1 - t * g y)) x = -(t * 1) / (2 * √(1 - t * g x)) * pd v g x
    have s0 := Real.sqrt_pos.2 p
    --> s0 : 0 < √(1 - t * g x)
    have k : kinetic particles.mass (fun x => √(1-t*g x) * ψ x) x = √(1-t*g x)^2 * kinetic particles.mass ψ x - t * ψ x * (∑ i, ∑ k, pd (unitOf i k) g x * pd (unitOf i k) ψ x / (2 * particles.mass i)) + (t*ψ x)^2 * (kinetic particles.mass g x / (4*√(1-t*g x)^2)) := by
      simp only [kinetic_eq, gradSqOf, pd_mul d2 ((tst h).differentiable x), d, sum_div, mul_sum, ← sum_sub_distrib, ← sum_add_distrib]
      refine sum_congr rfl fun i _ => sum_congr rfl fun k _ => ?_
      --> i : Fin 5;  x✝¹ : i ∈ univ;  k : Fin 3;  x✝ : k ∈ univ
      --> ⊢ (-(t * 1) / (2 * √(1 - t * g x)) * pd (unitOf i k) g x * ψ x + √(1 - t * g x) * pd (unitOf i k) ψ x) ^ 2 / (2 * particles.mass i) = √(1 - t * g x) ^ 2 * (pd (unitOf i k) ψ x ^ 2 / (2 * particles.mass i)) - t * ψ x * (… / (2 * particles.mass i)) + (t * ψ x) ^ 2 * (pd (unitOf i k) g x ^ 2 / (2 * particles.mass i) / (4 * √(1 - t * g x) ^ 2))
      have := mp i
      --> this : 0 < particles.mass i
      generalize √(1-t*g x) = s at *
      --> s : ℝ;  d : ∀ (v : Fin 5 → Space), pd v (fun y => √(1 - t * g y)) x = -(t * 1) / (2 * s) * pd v g x
      --> s0 : 0 < s
      --> ⊢ (-(t * 1) / (2 * s) * pd (unitOf i k) g x * ψ x + s * pd (unitOf i k) ψ x) ^ 2 / (2 * particles.mass i) = s ^ 2 * … - … + (t * ψ x) ^ 2 * (… / (4 * s ^ 2))
      field
    have k0 : 0 ≤ kinetic particles.mass g x := sum_nonneg fun i _ => by have := mp i; /-> i : Fin 5;  x✝ : i ∈ univ;  this : 0 < particles.mass i  ⊢ 0 ≤ ∑ k, (fderiv ℝ g x) (Pi.single i (EuclideanSpace.single k 1)) ^ 2 / (2 * particles.mass i) -/ positivity
    have := mul_le_mul_of_nonneg_left ((div_le_self k0 (show 1 ≤ 4*(1-t*g x) by linarith [lb x])).trans (hD x)) (sq_nonneg (t*ψ x))
    --> this : (t * ψ x) ^ 2 * (kinetic particles.mass g x / (4 * (1 - t * g x))) ≤ (t * ψ x) ^ 2 * D
    simp only [k, FI, mul_pow, Real.sq_sqrt p.le]
    linarith)
  --> L : ∫ (x : Fin 5 → Space), kinetic particles.mass (fun x => √(1 - t * g x) * ψ x) x + particles.potential x * (√(1 - t * g x) * ψ x) ^ 2 + -particles.groundEnergy * (√(1 - t * g x) * ψ x) ^ 2 + t * FI g ψ x ≤ ∫ (x : Fin 5 → Space), kinetic particles.mass ψ x + particles.potential x * ψ x ^ 2 + -particles.groundEnergy * ψ x ^ 2 + t ^ 2 * D * ψ x ^ 2
  rw [integral_add ((I U).fun_add (J U)) a, integral_add ((I T).fun_add (J T)) b, integral_add (I U) (J U), integral_add (I T) (J T)] at L
  simp only [integral_const_mul, h.2.2.2] at L
  --> L : ((∫ (a : Fin 5 → Space), kinetic particles.mass (fun x => √(1 - t * g x) * ψ x) a + particles.potential a * (√(1 - t * g a) * ψ a) ^ 2) + -particles.groundEnergy * ∫ (a : Fin 5 → Space), (√(1 - t * g a) * ψ a) ^ 2) + t * ∫ (a : Fin 5 → Space), FI g ψ a ≤ (∫ (a : Fin 5 → Space), kinetic particles.mass ψ a + particles.potential a * ψ a ^ 2) + -particles.groundEnergy * 1 + t ^ 2 * D * 1
  have l := low U
  --> l : particles.groundEnergy * ∫ (x : Fin 5 → Space), (√(1 - t * g x) * ψ x) ^ 2 ≤ particles.energy fun x => √(1 - t * g x) * ψ x
  unfold Particles.energy at l e
  --> e : ∫ (x : Fin 5 → Space), kinetic particles.mass ψ x + particles.potential x * ψ x ^ 2 ≤ particles.groundEnergy + t * η / 2
  --> l : … ≤ ∫ (x : Fin 5 → Space), kinetic particles.mass (fun x => √(1 - t * g x) * ψ x) x + particles.potential x * (fun x => √(1 - t * g x) * ψ x) x ^ 2
  apply le_of_mul_le_mul_left _ t0
  --> ⊢ t * ∫ (x : Cf), FI g ψ x ≤ t * η
  linarith [mul_lt_mul_of_pos_left t2 t0]
def dr : Fin 5 → ℝ := ![0, 3670.48297/5506.63564, 0, 0, -1836.15267/5506.63564]
lemma kr0 : 0 < krel := by norm_num [krel]
set_option maxHeartbeats 2000000 in
lemma stepA (H : Ce.Facts) (hE : particles.groundEnergy < eu) {G p p' : ℝ → ℝ} (hG : Tempered G) (hp : Rad p p')
    (d : ∀ r, HasDerivAt G (-p r) r) (G0 : ∀ r ≥ 0, 0 ≤ G r) (G1 : ∀ r, gx 1 nc ≤ r → G r = 0)
    {V : ℝ → ℝ} (wV : Weight fun x : Cf => V ‖x 1 - x 4‖) (hV : ∀ r > 0, V r ≤ dv p p' r - 2 * pl 1 3 3 r * p r) {ψ : Cf → ℝ} (h : Test ψ) :
    krel/2 * mean (fun x => V ‖x 1 - x 4‖) ψ ≤ ∫ x, FI (fun x => G ‖x 1 - x 4‖) ψ x := by
  have T := h.trial
  --> T : Trial ψ
  have tg : Tempered fun x : Cf => G ‖x 1 - x 4‖ := hG.comp (by fun_prop)
  have U := (T.pow 2).tempered_mul tg
  --> U : Trial fun x => G ‖x 1 - x 4‖ * ψ x ^ 2
  have ne : (1 : Fin 5) ≠ 4 := by decide
  rw [mean, ← integral_const_mul]
  --> ⊢ ∫ (a : Fin 5 → Space), krel / 2 * (V ‖a 1 - a 4‖ * ψ a ^ 2) ≤ ∫ (x : Cf), FI (fun x => G ‖x 1 - x 4‖) ψ x
  apply (((nulN H two_pos U).add ((nul (rpl H one_lt_two 3 3) ne dr U).mul krel)).add ((nul hp ne dr (T.pow 2)).mul (krel/2))).le ((iw wV T).const_mul _) (iFI tg T)
  filter_upwards [point H two_pos fun r => krel * ric 1 3 3 1 r - eu, ae_distinct, tg.ae_differentiableAt] with x hx nx dg
  --> x : Cf
  --> hx : (∀ (j : Fin 5), 0 = 1 ∨ j = 4 → ∀ (b : ℕ), Bin 0 b ‖x 1 - x j‖ → ‖x 1 - x j‖ ∉ Set.range (gx 1) → yv 0 b + zv 0 b / ‖x 1 - x j‖ ≤ krel * ric 1 3 3 1 ‖x 1 - x j‖ - eu) → 0 ≤ ∑ i, kk 0 (ty 0 ↑i) * (∑ j ∈ univ.erase i, DD 0 x i j - ∑ l, FF 0 x i l ^ 2) + particles.potential x + (↑0 * (krel * ric 1 3 3 1 ‖x 1 - x 2‖ - eu + (krel * ric 1 3 3 1 ‖x 1 - x 3‖ - eu)) + (krel * ric 1 3 3 1 ‖x 1 - x 4‖ - eu))
  --> nx : ∀ (i j : Fin 5), i ≠ j → x i ≠ x j;  dg : DifferentiableAt ℝ (fun x => G ‖x 1 - x 4‖) x
  --> ⊢ (long)
  have r0 := norm_sub_pos_iff.2 (nx 1 4 ne)
  --> r0 : 0 < ‖x 1 - x 4‖  ⊢ (long)
  have g0 := G0 _ r0.le
  --> g0 : 0 ≤ G ‖x 1 - x 4‖  ⊢ (long)
  have k0 := kr0
  --> k0 : 0 < krel  ⊢ (long)
  have dψ := h.differentiable x
  --> dψ : DifferentiableAt ℝ ψ x  ⊢ (long)
  have D := pd_rad (nx 1 4 ne) (d _)
  --> D : ∀ (i : Fin 5) (k : Fin 3), pd (unitOf i k) (fun x => G ‖x 1 - x 4‖) x = ((if 1 = i then 1 else 0) - if 4 = i then 1 else 0) * -p ‖x 1 - x 4‖ * nn 1 4 k x
  --> ⊢ (long)
  have D2 (v) : pd v (fun x => ψ x ^ 2) x = 2 * ψ x * pd v ψ x := by rw [pd_pow dψ]; /-> ⊢ ↑2 * ψ x ^ (2 - 1) * pd v ψ x = 2 * ψ x * pd v ψ x -/ simp
  have D3 (c k) : pd (dir c k) (fun x : Cf => G ‖x 1 - x 4‖ * ψ x ^ 2) x = 2 * G ‖x 1 - x 4‖ * ψ x * pd (dir c k) ψ x - (c 1 - c 4) * p ‖x 1 - x 4‖ * nn 1 4 k x * ψ x ^ 2 := by
    rw [pd_mul dg (dψ.fun_pow 2), D2, pd_dir]
    --> ⊢ (∑ i, c i * pd (unitOf i k) (fun x => G ‖x 1 - x 4‖) x) * ψ x ^ 2 + G ‖x 1 - x 4‖ * (2 * ψ x * pd (dir c k) ψ x) = …
    simp only [D, Fin.sum_univ_five, Fin.reduceEq, ↓reduceIte]; /-> ⊢ (c 0 * ((0 - 0) * -p ‖x 1 - x 4‖ * nn 1 4 k x) + c 1 * ((1 - 0) * -p ‖x 1 - x 4‖ * nn 1 4 k x) + c 2 * ((0 - 0) * -p ‖x 1 - x 4‖ * nn 1 4 k x) + c 3 * ((0 - 0) * -p ‖x 1 - x 4‖ * nn 1 4 k x) + c 4 * ((0 - 1) * -p ‖x 1 - x 4‖ * nn 1 4 k x)) * ψ x ^ 2 + … = … -/ ring
  have q := sqN (z := 0) (u := fun x => G ‖x 1 - x 4‖ * ψ x ^ 2) (ψ := ψ) (x := x) g0 rfl (fun i l => by
    --> i : Fin 5;  l : Fin 3
    --> ⊢ pd (dir (dd 0 i) l) (fun x => G ‖x 1 - x 4‖ * ψ x ^ 2) x = 2 * G ‖x 1 - x 4‖ * ψ x * pd (dir (dd 0 i) l) ψ x
    rw [D3, show dd 0 i 1 - dd 0 i 4 = 0 by fin_cases i <;> simp [dd, cc]]; /-> ⊢ … - 0 * p ‖x 1 - x 4‖ * nn 1 4 l x * ψ x ^ 2 = 2 * G ‖x 1 - x 4‖ * ψ x * pd (dir (dd 0 i) l) ψ x -/ ring)
  --> q : G ‖x 1 - x 4‖ * ψ x ^ 2 * ∑ i, kk 0 (ty 0 ↑i) * (∑ j ∈ univ.erase i, DD 0 x i j - ∑ l, FF 0 x i l ^ 2) ≤ G ‖x 1 - x 4‖ * TT 0 ψ x + NN 0 (fun x => G ‖x 1 - x 4‖ * ψ x ^ 2) x
  --> ⊢ (long)
  have mm {A : Prop} {y : ℝ} (h : A → 0 ≤ y) (k : ‖x 1 - x 4‖ < gx 1 nc → A) : 0 ≤ G ‖x 1 - x 4‖ * ψ x ^ 2 * y := by
    rcases lt_or_ge ‖x 1 - x 4‖ (gx 1 nc) with e | e
    --> e : ‖x 1 - x 4‖ < gx 1 nc
    · have := h (k e); /-> this : 0 ≤ y -/ positivity
    --> e : gx 1 nc ≤ ‖x 1 - x 4‖
    · simp [G1 _ e]
  have P := mm hx (by
    --> ⊢ ‖x 1 - x 4‖ < gx 1 nc → ∀ (j : Fin 5), 0 = 1 ∨ j = 4 → ∀ (b : ℕ), Bin 0 b ‖x 1 - x j‖ → ‖x 1 - x j‖ ∉ Set.range (gx 1) → yv 0 b + zv 0 b / ‖x 1 - x j‖ ≤ krel * ric 1 3 3 1 ‖x 1 - x j‖ - eu
    intro l j hj a A g
    --> l : ‖x 1 - x 4‖ < gx 1 nc;  j : Fin 5;  hj : 0 = 1 ∨ j = 4;  a : ℕ;  A : Bin 0 a ‖x 1 - x j‖
    --> g : ‖x 1 - x j‖ ∉ Set.range (gx 1)
    --> ⊢ yv 0 a + zv 0 a / ‖x 1 - x j‖ ≤ krel * ric 1 3 3 1 ‖x 1 - x j‖ - eu
    obtain rfl := hj.resolve_left (by simp)
    --> hj : 0 = 1 ∨ 4 = 4;  A : Bin 0 a ‖x 1 - x 4‖;  g : ‖x 1 - x 4‖ ∉ Set.range (gx 1)
    --> ⊢ yv 0 a + zv 0 a / ‖x 1 - x 4‖ ≤ krel * ric 1 3 3 1 ‖x 1 - x 4‖ - eu
    obtain ⟨b,B⟩ := exb H one_lt_two r0
    --> b : ℕ;  B : Bin 1 b ‖x 1 - x 4‖
    have bl : b < nc := by
      by_contra e; /-> e : ¬b < nc  ⊢ False -/ linarith [gmono H one_lt_two (not_lt.1 e) B.1, B.2.1]
    have K {z w a b r} (hz : z < 2) (hw : w < 2) (A : Bin z a r) (B : Bin w b r) : ¬(a < nb z ∧ gi z (a+1) ≤ gi w b) := by
      rintro ⟨e,f⟩
      --> e : a < nb z;  f : gi z (a + 1) ≤ gi w b  ⊢ False
      have : (gi z (a+1) : ℝ) ≤ gi w b := by exact_mod_cast f
      linarith only [this, (H.1 z hz).2.2 (a+1) (by omega), (H.1 w hw).2.2 b (Nat.lt_succ_of_le B.1), A.2.2 e, B.2.1]
    have L := lin_ok B r0 (((H.2.2.1 a (Nat.lt_succ_of_le A.1) b bl).resolve_left (K two_pos one_lt_two A B)).resolve_left (K one_lt_two two_pos B A))
    --> L : 0 ≤ krel * ry 1 3 3 b 1 - eu - yv 0 a + (krel * rz 1 3 3 b 1 - zv 0 a) / ‖x 1 - x 4‖
    have R := mul_le_mul_of_nonneg_left (ric_ge H one_lt_two B g 3 3 1) k0.le
    --> R : krel * (ry 1 3 3 b 1 + rz 1 3 3 b 1 / ‖x 1 - x 4‖) ≤ krel * ric 1 3 3 1 ‖x 1 - x 4‖
    simp only [div_eq_mul_inv] at L R ⊢
    --> L : 0 ≤ krel * ry 1 3 3 b 1 - eu - yv 0 a + (krel * rz 1 3 3 b 1 - zv 0 a) * ‖x 1 - x 4‖⁻¹
    --> R : krel * (ry 1 3 3 b 1 + rz 1 3 3 b 1 * ‖x 1 - x 4‖⁻¹) ≤ krel * ric 1 3 3 1 ‖x 1 - x 4‖
    --> ⊢ yv 0 a + zv 0 a * ‖x 1 - x 4‖⁻¹ ≤ krel * ric 1 3 3 1 ‖x 1 - x 4‖ - eu
    linarith only [L,R])
  --> P : 0 ≤ G ‖x 1 - x 4‖ * ψ x ^ 2 * (∑ i, kk 0 (ty 0 ↑i) * (∑ j ∈ univ.erase i, DD 0 x i j - ∑ l, FF 0 x i l ^ 2) + particles.potential x + (↑0 * (krel * ric 1 3 3 1 ‖x 1 - x 2‖ - eu + (krel * ric 1 3 3 1 ‖x 1 - x 3‖ - eu)) + (krel * ric 1 3 3 1 ‖x 1 - x 4‖ - eu)))
  --> ⊢ (long)
  have F : FI (fun x => G ‖x 1 - x 4‖) ψ x = G ‖x 1 - x 4‖ * (TT 0 ψ x + krel * (∑ k, pd (dir dr k) ψ x ^ 2) + (particles.potential x - particles.groundEnergy) * ψ x ^ 2) - krel * p ‖x 1 - x 4‖ * ψ x * ∑ k, nn 1 4 k x * pd (dir dr k) ψ x := by
    simp only [FI, D, TT, kinetic_eq, gradSqOf, pd_dir, Fin.sum_univ_five, Fin.sum_univ_three]
    generalize particles.potential x - particles.groundEnergy = v
    --> v : ℝ  ⊢ (long)
    simp [dd, cc, kk, ty, particles, moving, dr, krel]; ring
  have s : 0 ≤ krel * G ‖x 1 - x 4‖ * ∑ k, (pd (dir dr k) ψ x + pl 1 3 3 ‖x 1 - x 4‖ * nn 1 4 k x * ψ x)^2 := by positivity
  have v := mul_le_mul_of_nonneg_left (hV _ r0) (show 0 ≤ krel/2 * ψ x ^ 2 by positivity)
  --> v : krel / 2 * ψ x ^ 2 * V ‖x 1 - x 4‖ ≤ krel / 2 * ψ x ^ 2 * (dv p p' ‖x 1 - x 4‖ - 2 * pl 1 3 3 ‖x 1 - x 4‖ * p ‖x 1 - x 4‖)
  --> ⊢ (long)
  have e := mul_le_mul_of_nonneg_left hE.le (mul_nonneg g0 (sq_nonneg (ψ x)))
  --> e : G ‖x 1 - x 4‖ * ψ x ^ 2 * particles.groundEnergy ≤ G ‖x 1 - x 4‖ * ψ x ^ 2 * eu  ⊢ (long)
  have n := congrArg (· * (krel * ψ x ^ 2 * pl 1 3 3 ‖x 1 - x 4‖ * (G ‖x 1 - x 4‖ * pl 1 3 3 ‖x 1 - x 4‖ + p ‖x 1 - x 4‖))) (nn_sq (nx 1 4 ne))
  --> n : (∑ k, nn 1 4 k x ^ 2) * (krel * ψ x ^ 2 * pl 1 3 3 ‖x 1 - x 4‖ * (G ‖x 1 - x 4‖ * pl 1 3 3 ‖x 1 - x 4‖ + p ‖x 1 - x 4‖)) = 1 * (krel * ψ x ^ 2 * pl 1 3 3 ‖x 1 - x 4‖ * (G ‖x 1 - x 4‖ * pl 1 3 3 ‖x 1 - x 4‖ + p ‖x 1 - x 4‖))
  --> ⊢ (long)
  have d1 : dr 1 - dr 4 = 1 := by simp [dr]; /-> ⊢ 3670.48297 / 5506.63564 - -1836.15267 / 5506.63564 = 1 -/ norm_num
  simp only [F, D3, D2, d1, ric, Nat.cast_zero, Fin.sum_univ_three] at q P s n ⊢
  --> q : G ‖x 1 - x 4‖ * ψ x ^ 2 * ∑ x_1, kk 0 (ty 0 ↑x_1) * (∑ j ∈ univ.erase x_1, DD 0 x x_1 j - (FF 0 x x_1 0 ^ 2 + FF 0 x x_1 1 ^ 2 + FF 0 x x_1 2 ^ 2)) ≤ …
  --> s : 0 ≤ krel * G ‖x 1 - x 4‖ * ((pd (dir dr 0) ψ x + pl 1 3 3 ‖x 1 - x 4‖ * nn 1 4 0 x * ψ x) ^ 2 + (pd (dir dr 1) ψ x + pl 1 3 3 ‖x 1 - x 4‖ * nn 1 4 1 x * ψ x) ^ 2 + (pd (dir dr 2) ψ x + pl 1 3 3 ‖x 1 - x 4‖ * nn 1 4 2 x * ψ x) ^ 2)
  --> n : (nn 1 4 0 x ^ 2 + nn 1 4 1 x ^ 2 + nn 1 4 2 x ^ 2) * … = …  ⊢ (long)
  linarith only [q,P,s,v,e,n]
end W
end
end

-- Module Fi
section
noncomputable section
namespace W
open QM Numerics Filter
def de (a r : ℝ) := √(a / Real.pi)^3 * Real.exp (-a * r^2)
lemma de0 (a r) : 0 ≤ de a r := by unfold de; positivity
lemma de1 {a} (h : 0 < a) (r) : de a r ≤ √(a / Real.pi)^3 :=
  mul_le_of_le_one_right (by positivity) (Real.exp_le_one_iff.2 (by nlinarith [sq_nonneg r]))
lemma sde {a} (h : 0 < a) : Slow (de a) := .of_bounded (by unfold de; fun_prop) _ fun r => (abs_of_nonneg (de0 a r)).trans_le (de1 h r)
lemma exM {a} (h : 0 < a) : ∃ M : ℝ → ℝ, (∀ r, HasDerivAt M (4*Real.pi*r^2*de a r) r) ∧ (∀ r ≥ 0, 0 ≤ M r ∧ M r ≤ 1) ∧ ∃ C, ∀ r, |M r / r^3| ≤ C := by
  have c : Continuous fun r => 4*Real.pi*r^2*de a r := by unfold de; /-> ⊢ Continuous fun r => 4 * Real.pi * r ^ 2 * (√(a / Real.pi) ^ 3 * Real.exp (-a * r ^ 2)) -/ fun_prop
  have p (r) : 0 ≤ 4*Real.pi*r^2*de a r := by have := de0 a r; /-> this : 0 ≤ de a r -/ positivity
  have I : ∫ r in Set.Ioi 0, 4*Real.pi*r^2*de a r = 1 := by
    have A := integral_fun_norm_addHaar (volume : Measure Space) (de a)
    --> A : ∫ (x : Space), de a ‖x‖ = Module.finrank ℝ Space • volume.real (Metric.ball 0 1) • ∫ (y : ℝ) in Set.Ioi 0, y ^ (Module.finrank ℝ Space - 1) • de a y
    have B : ∫ x : Space, de a ‖x‖ = 1 := by
      simp only [de]
      --> ⊢ ∫ (x : Space), √(a / Real.pi) ^ 3 * Real.exp (-a * ‖x‖ ^ 2) = 1
      rw [integral_const_mul, GaussianFourier.integral_rexp_neg_mul_sq_norm h, Real.rpow_div_two_eq_sqrt _ (by positivity), Real.rpow_natCast, finrank_euclideanSpace_fin, ← mul_pow, ← Real.sqrt_mul (by positivity), show a/Real.pi*(Real.pi/a) = 1 by field_simp]
      --> ⊢ √1 ^ 3 = 1
      simp
    rw [B, Measure.real, EuclideanSpace.volume_ball_fin_three, ENNReal.toReal_mul, ENNReal.toReal_ofReal (by positivity)] at A
    --> A : 1 = Module.finrank ℝ Space • ((ENNReal.ofReal 1 ^ 3).toReal * (Real.pi * 4 / 3)) • …
    simp at A
    --> A : 1 = 3 * (Real.pi * 4 / 3 * ∫ (y : ℝ) in Set.Ioi 0, y ^ 2 * de a y)
    simp only [mul_assoc, integral_const_mul]; /-> ⊢ 4 * (Real.pi * ∫ (a_1 : ℝ) in Set.Ioi 0, a_1 ^ 2 * de a a_1) = 1 -/ linarith
  refine ⟨fun r => ∫ s in 0..r, 4*Real.pi*s^2*de a s, fun r => (c.integral_hasStrictDerivAt 0 r).hasDerivAt, fun r hr => ⟨intervalIntegral.integral_nonneg hr fun s _ => p s, ?_⟩, 4*Real.pi*√(a / Real.pi)^3, fun r => ?_⟩
  --> r : ℝ;  hr : r ≥ 0  ⊢ (fun r => ∫ (s : ℝ) in 0..r, 4 * Real.pi * s ^ 2 * de a s) r ≤ 1
  · beta_reduce
    --> ⊢ ∫ (s : ℝ) in 0..r, 4 * Real.pi * s ^ 2 * de a s ≤ 1
    rw [intervalIntegral.integral_of_le hr, ← I]
    --> ⊢ ∫ (x : ℝ) in Set.Ioc 0 r, 4 * Real.pi * x ^ 2 * de a x ∂volume ≤ ∫ (r : ℝ) in Set.Ioi 0, 4 * Real.pi * r ^ 2 * de a r
    exact setIntegral_mono_set (Integrable.of_integral_ne_zero (by rw [I]; simp)) (.of_forall p) Set.Ioc_subset_Ioi_self.eventuallyLE
  --> r : ℝ
  --> ⊢ |(fun r => ∫ (s : ℝ) in 0..r, 4 * Real.pi * s ^ 2 * de a s) r / r ^ 3| ≤ 4 * Real.pi * √(a / Real.pi) ^ 3
  · rw [abs_div]
    --> ⊢ |(fun r => ∫ (s : ℝ) in 0..r, 4 * Real.pi * s ^ 2 * de a s) r| / |r ^ 3| ≤ 4 * Real.pi * √(a / Real.pi) ^ 3
    refine div_le_of_le_mul₀ (abs_nonneg _) (by positivity) ?_
    --> ⊢ |(fun r => ∫ (s : ℝ) in 0..r, 4 * Real.pi * s ^ 2 * de a s) r| ≤ 4 * Real.pi * √(a / Real.pi) ^ 3 * |r ^ 3|
    refine le_trans (intervalIntegral.norm_integral_le_of_norm_le_const (f := fun s => 4*Real.pi*s^2*de a s) (C := 4*Real.pi*|r|^2*√(a / Real.pi)^3) fun s hs => ?_) (le_of_eq (by rw [abs_pow]; /-> ⊢ 4 * Real.pi * |r| ^ 2 * √(a / Real.pi) ^ 3 * |r - 0| = 4 * Real.pi * √(a / Real.pi) ^ 3 * |r| ^ 3 -/ ring))
    --> s : ℝ;  hs : s ∈ Set.uIoc 0 r
    --> ⊢ ‖4 * Real.pi * s ^ 2 * de a s‖ ≤ 4 * Real.pi * |r| ^ 2 * √(a / Real.pi) ^ 3
    have : s^2 ≤ |r|^2 := by rw [sq_abs]; /-> ⊢ s ^ 2 ≤ r ^ 2 -/ rcases Set.mem_uIoc.1 hs with ⟨a,b⟩ | ⟨a,b⟩ <;> nlinarith
    rw [Real.norm_of_nonneg (p s)]
    --> ⊢ 4 * Real.pi * s ^ 2 * de a s ≤ 4 * Real.pi * |r| ^ 2 * √(a / Real.pi) ^ 3
    exact mul_le_mul (mul_le_mul_of_nonneg_left this (by positivity)) (de1 h s) (de0 a s) (by positivity)
variable (H : Ce.Facts)
include H
lemma Ppos {r} (h : 0 < r) : 0 ≤ pl 1 3 4 r := by
  obtain ⟨b,B⟩ := exb H one_lt_two h
  --> b : ℕ;  B : Bin 1 b r
  have a1 := (H.2.2.2.1 b (Nat.lt_succ_of_le B.1)).1
  --> a1 : 0 ≤ fv 1 3 4 b
  have a5 := (H.2.2.2.1 (nx 1 b) (by have := B.1; unfold nx; split_ifs <;> omega)).1
  --> a5 : 0 ≤ fv 1 3 4 (nx 1 b)
  have := (abs_le.1 (pl_near H one_lt_two B 3 4)).1
  --> this : -fe 1 3 4 b ≤ pl 1 3 4 r - fm 1 3 4 b
  unfold fe fm at this
  --> this : -(|fv 1 3 4 (nx 1 b) - fv 1 3 4 b| / 2) ≤ pl 1 3 4 r - (fv 1 3 4 (nx 1 b) + fv 1 3 4 b) / 2
  rcases abs_choice (fv 1 3 4 (nx 1 b) - fv 1 3 4 b) with k | k <;> linarith
lemma Pzero {r} (h : gx 1 nc < r) : pl 1 3 4 r = 0 := by
  obtain ⟨n,z,-⟩ := H.2.2.2.2.1
  --> n : nc ≤ nb 1;  z : ∀ b < nb 1 + 1, b < nc ∨ fv 1 3 4 b = 0
  obtain ⟨b,B⟩ := exb H one_lt_two ((gpos H one_lt_two n).trans_lt h)
  --> b : ℕ;  B : Bin 1 b r
  have l : ¬ b < nc := fun e => by linarith [B.2.2 (by omega), gmono H one_lt_two (a := b+1) e n]
  have a := (z b (Nat.lt_succ_of_le B.1)).resolve_left l
  --> a : fv 1 3 4 b = 0
  rw [pl_eq H one_lt_two B, slp]
  --> ⊢ fv 1 3 4 b + (if b < nb 1 then (fv 1 3 4 (b + 1) - fv 1 3 4 b) / (gx 1 (b + 1) - gx 1 b) else 0) * (r - gx 1 b) = 0
  split_ifs with e
  --> e : b < nb 1
  --> ⊢ fv 1 3 4 b + (fv 1 3 4 (b + 1) - fv 1 3 4 b) / (gx 1 (b + 1) - gx 1 b) * (r - gx 1 b) = 0
  · simp [a, (z (b+1) (by omega)).resolve_left (by omega)]
  --> e : ¬b < nb 1  ⊢ fv 1 3 4 b + 0 * (r - gx 1 b) = 0
  · simp [a]
lemma narrow : ∀ᶠ a in atTop, ∀ r > 0, 0.999999 * fv 1 3 4 0 * de a r ≤ pl 1 3 4 r * de a r + 1e-9 := by
  have P : pl 1 3 4 0 = fv 1 3 4 0 := by
    rw [pl, Finset.sum_eq_zero, add_zero]
    --> ⊢ ∀ x ∈ Finset.range (nb 1), slp 1 3 4 x * (min 0 (gx 1 (x + 1)) - min 0 (gx 1 x)) = 0
    intro b hb
    --> b : ℕ;  hb : b ∈ Finset.range (nb 1)  ⊢ slp 1 3 4 b * (min 0 (gx 1 (b + 1)) - min 0 (gx 1 b)) = 0
    have hb := Finset.mem_range.1 hb
    --> hb : b < nb 1
    simp [gpos H one_lt_two hb.le, gpos H one_lt_two (b := b+1) hb]
  have p0 : 0 < fv 1 3 4 0 := H.2.2.2.2.1.2.2.1
  obtain ⟨e,e0,he⟩ := Metric.eventually_nhds_iff.1 (((tpl 1 3 4).continuous.tendsto 0).eventually_const_lt (u := 0.999999 * fv 1 3 4 0) (by linarith))
  --> e : ℝ;  e0 : e > 0;  he : ∀ ⦃y : ℝ⦄, dist y 0 < e → 0.999999 * fv 1 3 4 0 < pl 1 3 4 y
  have t : Tendsto (de · e) atTop (nhds 0) := by
    have := (tendsto_rpow_mul_exp_neg_mul_atTop_nhds_zero ((3:ℕ)/2) (e^2) (by positivity)).div_const (√Real.pi^3)
    --> this : Tendsto (fun a => a ^ (↑3 / 2) * Real.exp (-e ^ 2 * a) / √Real.pi ^ 3) atTop (nhds (0 / √Real.pi ^ 3))
    rw [zero_div] at this
    --> this : Tendsto (fun a => a ^ (↑3 / 2) * Real.exp (-e ^ 2 * a) / √Real.pi ^ 3) atTop (nhds 0)
    refine this.congr' ?_
    --> ⊢ (fun a => a ^ (↑3 / 2) * Real.exp (-e ^ 2 * a) / √Real.pi ^ 3) =ᶠ[atTop] fun x => de x e
    filter_upwards [eventually_ge_atTop 0] with a h
    --> a : ℝ;  h : 0 ≤ a  ⊢ a ^ (↑3 / 2) * Real.exp (-e ^ 2 * a) / √Real.pi ^ 3 = de a e
    rw [Real.rpow_div_two_eq_sqrt _ h, Real.rpow_natCast, de, Real.sqrt_div h]; /-> ⊢ √a ^ 3 * Real.exp (-e ^ 2 * a) / √Real.pi ^ 3 = (√a / √Real.pi) ^ 3 * Real.exp (-a * e ^ 2) -/ ring_nf
  filter_upwards [(t.const_mul (0.999999 * fv 1 3 4 0)).eventually_lt_const (u := 1e-9) (by norm_num), eventually_gt_atTop 0] with a h a0 r r0
  --> a : ℝ;  h : 0.999999 * fv 1 3 4 0 * de a e < 1e-9;  a0 : 0 < a;  r : ℝ;  r0 : r > 0
  rcases lt_or_ge r e with l | l
  --> l : r < e
  · have := he (y := r) (by simpa [abs_of_pos r0] using l)
    --> this : 0.999999 * fv 1 3 4 0 < pl 1 3 4 r
    nlinarith [de0 a r]
  --> l : e ≤ r
  · have : de a r ≤ de a e := by unfold de; simp only [neg_mul]; /-> ⊢ √(a / Real.pi) ^ 3 * Real.exp (-(a * r ^ 2)) ≤ √(a / Real.pi) ^ 3 * Real.exp (-(a * e ^ 2)) -/ gcongr
    nlinarith [mul_nonneg (Ppos H r0) (de0 a r)]
lemma exG {a} (h : 0 < a) : ∃ G p p' : ℝ → ℝ, Tempered G ∧ Rad p p' ∧ (∀ r, HasDerivAt G (-p r) r) ∧ (∀ r ≥ 0, 0 ≤ G r) ∧ (∀ r, gx 1 nc ≤ r → G r = 0) ∧
    (∀ r ≥ 0, G r ≤ G 0) ∧ (∃ K, LipschitzOnWith K G (Set.Ici 0)) ∧ ∀ r > 0, 4*Real.pi*(pl 1 3 4 r * de a r) - max 0 (2 * pl 1 3 3 r * pl 1 3 4 r - deriv (pl 1 3 4) r) / r^2 ≤ dv p p' r - 2 * pl 1 3 3 r * p r := by
  obtain ⟨M,dM,bM,C,hC⟩ := exM h
  --> M : ℝ → ℝ;  dM : ∀ (r : ℝ), HasDerivAt M (4 * Real.pi * r ^ 2 * de a r) r
  --> bM : ∀ r ≥ 0, 0 ≤ M r ∧ M r ≤ 1;  C : ℝ;  hC : ∀ (r : ℝ), |M r / r ^ 3| ≤ C
  have cM : Continuous M := continuous_iff_continuousAt.2 fun r => (dM r).continuousAt
  have sm : Slow fun r => M r / r^3 := .of_bounded (cM.measurable.div (by fun_prop)) C hC
  have P := rpl H one_lt_two 3 4
  --> P : Rad (pl 1 3 4) (deriv (pl 1 3 4))
  have R0 := gpos H one_lt_two H.2.2.2.2.1.1
  --> R0 : 0 ≤ gx 1 nc
  let p r := M r / r^3 * r * pl 1 3 4 r
  let p' r := (4*Real.pi*de a r - 2*(M r / r^3)) * pl 1 3 4 r + M r / r^3 * r * deriv (pl 1 3 4) r
  have R : Rad p p' := by
    refine ⟨(sm.mul .id).mul P.s, ((((sde h).const_mul _).sub (sm.const_mul 2)).mul P.s).add ((sm.mul .id).mul P.s'), Continuous.fun_mul (continuous_iff_continuousAt.2 fun r => ?_) P.c, ?_⟩
    --> r : ℝ  ⊢ ContinuousAt (fun r => M r / r ^ 3 * r) r
    · by_cases e : r = 0
      --> e : r = 0
      · subst e
        --> ⊢ ContinuousAt (fun r => M r / r ^ 3 * r) 0
        rw [ContinuousAt, mul_zero]
        --> ⊢ Tendsto (fun r => M r / r ^ 3 * r) (nhds 0) (nhds 0)
        refine squeeze_zero_norm (a := fun r => C * |r|) (fun r => ?_) (Continuous.tendsto' (by fun_prop) _ _ (by simp))
        --> ⊢ ‖M r / r ^ 3 * r‖ ≤ C * |r|
        rw [norm_mul]; /-> ⊢ ‖M r / r ^ 3‖ * ‖r‖ ≤ C * |r| -/ exact mul_le_mul_of_nonneg_right (hC r) (abs_nonneg _)
      --> e : ¬r = 0
      · exact (cM.continuousAt.div (continuousAt_id.pow 3) (pow_ne_zero 3 e)).mul continuousAt_id
    --> ⊢ ∃ C, C.Countable ∧ ∀ r > 0, r ∉ C → HasDerivAt p (p' r) r
    · obtain ⟨S,cS,d⟩ := P.d
      --> S : Set ℝ;  cS : S.Countable;  d : ∀ r > 0, r ∉ S → HasDerivAt (pl 1 3 4) (deriv (pl 1 3 4) r) r
      refine ⟨S,cS,fun r r0 g => ?_⟩
      --> r : ℝ;  r0 : r > 0;  g : r ∉ S
      refine ((((dM r).fun_div (hasDerivAt_pow 3 r) (by positivity)).fun_mul (hasDerivAt_id' r)).fun_mul (d r r0 g)).congr_deriv ?_
      --> ⊢ ((4 * Real.pi * r ^ 2 * de a r * r ^ 3 - M r * (↑3 * r ^ (3 - 1))) / (r ^ 3) ^ 2 * r + M r / r ^ 3 * 1) * pl 1 3 4 r + M r / r ^ 3 * r * deriv (pl 1 3 4) r = p' r
      simp only [p']; norm_num; left; /-> ⊢ (… - M r * (3 * r ^ 2)) / (r ^ 3) ^ 2 * r + M r / r ^ 3 = 4 * Real.pi * de a r - 2 * (M r / r ^ 3) -/ field
  have p0 (r) (h : 0 ≤ r) : 0 ≤ p r := by
    rcases h.eq_or_lt with rfl | l
    --> h : 0 ≤ 0  ⊢ 0 ≤ p 0
    · simp [p]
    --> l : 0 < r
    · have := (bM r h).1; have := Ppos H l; simp only [p]; /-> this✝ : 0 ≤ M r;  this : 0 ≤ pl 1 3 4 r  ⊢ 0 ≤ M r / r ^ 3 * r * pl 1 3 4 r -/ positivity
  have p1 (r) (h : gx 1 nc < r) : p r = 0 := by simp [p, Pzero H h]
  let G r := -∫ s in gx 1 nc..r, p s
  have d (r) : HasDerivAt G (-p r) r := (R.c.integral_hasStrictDerivAt _ r).hasDerivAt.neg
  have df : Differentiable ℝ G := fun r => (d r).differentiableAt
  have an : AntitoneOn G (Set.Ici 0) := antitoneOn_of_deriv_nonpos (convex_Ici 0) df.continuous.continuousOn df.differentiableOn fun r hr => by
    --> r : ℝ;  hr : r ∈ interior (Set.Ici 0)  ⊢ deriv G r ≤ 0
    rw [(d r).deriv]; /-> ⊢ -p r ≤ 0 -/ exact neg_nonpos.2 (p0 r (interior_subset hr))
  have G1 (r) (h : gx 1 nc ≤ r) : G r = 0 := by
    simp only [G]; /-> ⊢ -∫ (s : ℝ) in gx 1 nc..r, p s = 0 -/ rw [intervalIntegral.integral_of_le h, setIntegral_eq_zero_of_forall_eq_zero fun s hs => p1 s hs.1, neg_zero]
  refine ⟨G,p,p',?_,R,d,fun r h => ?_,G1,fun r h => an (le_refl (0:ℝ)) h h,?_,fun r r0 => ?_⟩
  --> ⊢ Tempered G
  · obtain ⟨C,n,h⟩ := R.s.growth
    --> hC : ∀ (r : ℝ), |M r / r ^ 3| ≤ C✝;  n : ℕ;  h : ∀ (x : ℝ), |p x| ≤ C * (1 + ‖x‖) ^ n
    have C0 : 0 ≤ C := by simpa using (abs_nonneg _).trans (h 0)
    refine .of_fderiv df (‖G 0‖ + C) (n+1) fun r => ?_
    --> r : ℝ  ⊢ ‖G r‖ + ‖fderiv ℝ G r‖ ≤ (‖G 0‖ + C) * (1 + ‖r‖) ^ (n + 1)
    rw [← norm_deriv_eq_norm_fderiv, (d r).deriv, norm_neg (p r), Real.norm_eq_abs (p r)]
    --> ⊢ ‖G r‖ + |p r| ≤ (‖G 0‖ + C) * (1 + ‖r‖) ^ (n + 1)
    have m := (convex_closedBall (0:ℝ) ‖r‖).norm_image_sub_le_of_norm_deriv_le (f := G) (C := C*(1+‖r‖)^n) (x := 0) (y := r) (fun s _ => df s) (fun s hs => by
      --> s : ℝ;  hs : s ∈ Metric.closedBall 0 ‖r‖  ⊢ ‖deriv G s‖ ≤ C * (1 + ‖r‖) ^ n
      rw [(d s).deriv, norm_neg]
      --> ⊢ ‖p s‖ ≤ C * (1 + ‖r‖) ^ n
      have := mem_closedBall_zero_iff.1 hs
      --> this : ‖s‖ ≤ ‖r‖
      exact (h s).trans (by gcongr)) (by simp) (by simp)
    --> m : ‖G r - G 0‖ ≤ C * (1 + ‖r‖) ^ n * ‖r - 0‖
    have o : ‖G 0‖ ≤ ‖G 0‖ * (1+‖r‖)^(n+1) := le_mul_of_one_le_right (norm_nonneg _) (one_le_pow₀ (by simp))
    rw [sub_zero] at m
    --> m : ‖G r - G 0‖ ≤ C * (1 + ‖r‖) ^ n * ‖r‖
    rw [pow_succ] at o ⊢
    --> o : ‖G 0‖ ≤ ‖G 0‖ * ((1 + ‖r‖) ^ n * (1 + ‖r‖))
    --> ⊢ ‖G r‖ + |p r| ≤ (‖G 0‖ + C) * ((1 + ‖r‖) ^ n * (1 + ‖r‖))
    linarith [h r, norm_sub_norm_le (G r) (G 0)]
  --> r : ℝ;  h : r ≥ 0  ⊢ 0 ≤ G r
  · rw [← G1 _ (le_max_right r _)]; /-> ⊢ G (max r (gx 1 nc)) ≤ G r -/ exact an h (le_max_of_le_left h : (0:ℝ) ≤ _) (le_max_left _ _)
  --> ⊢ ∃ K, LipschitzOnWith K G (Set.Ici 0)
  · obtain ⟨K,hK⟩ := (isCompact_Icc (a := 0) (b := gx 1 nc)).exists_bound_of_continuousOn R.c.continuousOn
    --> K : ℝ;  hK : ∀ x ∈ Set.Icc 0 (gx 1 nc), ‖p x‖ ≤ K
    refine ⟨‖K‖₊, (convex_Ici 0).lipschitzOnWith_of_nnnorm_deriv_le (fun r _ => df r) fun r h => ?_⟩
    --> r : ℝ;  h : r ∈ Set.Ici 0  ⊢ ‖deriv G r‖₊ ≤ ‖K‖₊
    rw [(d r).deriv, nnnorm_neg]
    --> ⊢ ‖p r‖₊ ≤ ‖K‖₊
    rcases lt_or_ge (gx 1 nc) r with l | l
    --> l : gx 1 nc < r
    · simp [p1 r l]
    --> l : r ≤ gx 1 nc
    · exact (hK r ⟨h,l⟩).trans (le_abs_self K)
  --> r : ℝ;  r0 : r > 0
  · have : dv p p' r - 2 * pl 1 3 3 r * p r = 4*Real.pi*(pl 1 3 4 r * de a r) - M r * (2 * pl 1 3 3 r * pl 1 3 4 r - deriv (pl 1 3 4) r) / r^2 := by
      simp only [dv,p,p']; /-> ⊢ (4 * Real.pi * de a r - 2 * (M r / r ^ 3)) * pl 1 3 4 r + M r / r ^ 3 * r * deriv (pl 1 3 4) r + 2 * (M r / r ^ 3 * r * pl 1 3 4 r) / r - 2 * pl 1 3 3 r * (M r / r ^ 3 * r * pl 1 3 4 r) = … -/ field
    rw [this]
    --> ⊢ … ≤ 4 * Real.pi * (pl 1 3 4 r * de a r) - M r * (2 * pl 1 3 3 r * pl 1 3 4 r - deriv (pl 1 3 4) r) / r ^ 2
    refine sub_le_sub_left (div_le_div_of_nonneg_right ?_ (sq_nonneg _)) _
    --> ⊢ … ≤ max 0 (2 * pl 1 3 3 r * pl 1 3 4 r - deriv (pl 1 3 4) r)
    exact (mul_le_mul_of_nonneg_left (le_max_right 0 _) (bM r r0.le).1).trans (mul_le_of_le_one_left (le_max_left _ _) (bM r r0.le).2)
end W
end
end

-- Module Up
def Up.Facts : Prop :=
  (∀ «a» : ℕ, «a» < (Numerics.«gn») → ((∀ «i» : ℕ, «i» < (5 : ℕ) → (∀ «j» : ℕ, «j» < (5 : ℕ) → ((Numerics.«ga» «a» «i» «j») = (Numerics.«ga» «a» «j» «i»)))) ∧ (Numerics.psd (5 : ℕ) fun «i» «j» : ℕ => ((Numerics.«ga» «a» «i» «j») - (if («i» = «j») then (0.001 : ℝ) else (0 : ℝ)))))) ∧
  ((∑ «a» ∈ Finset.range (Numerics.«gn»), (∑ «b» ∈ Finset.range (Numerics.«gn»), (((Numerics.«gc» «a») * (Numerics.«gel» «a» «b»)) * (Numerics.«gc» «b»)))) < (0 : ℝ)) ∧
  True
section
namespace W
open QM QM.ECG Numerics Finset
lemma chq (i : Fin 5) : chg i = qq i := by fin_cases i <;> norm_num [chg, qq]
lemma gel_eq {a b} (A : (square 5 (ga a)).PosDef) (B : (square 5 (ga b)).PosDef) : gel a b =
    form particles (gauss (square 5 (ga a)) (points 5 fun _ _ => 0)) (gauss (square 5 (ga b)) (points 5 fun _ _ => 0)) -
    eu * ∫ x, gauss (square 5 (ga a)) (points 5 fun _ _ => 0) x * gauss (square 5 (ga b)) (points 5 fun _ _ => 0) x := by
  unfold gel
  extract_lets A0 A1 A2 A3 A4 A5
  --> A0 A1 A2 A3 A4 A5 : ℕ → ℕ → ℝ
  --> ⊢ √(Real.pi ^ 5 / (A0 0 0 * A1 1 1 * A2 2 2 * A3 3 3 * A4 4 4)) ^ 3 * (((∑ i ∈ range 5, (3 * ∑ j ∈ range 5, ga a i j * ∑ l ∈ range 5, A5 j l * ga b i l) / if i = 0 then 966.1 else if i = 1 then 1836.15267 else 3670.48297) + ∑ i ∈ range 5, ∑ j ∈ range 5, if j < i then chg i * chg j * qm_avg_inv (A5 i i - A5 i j - A5 j i + A5 j j) 0 else 0) - eu) = …
  obtain ⟨h1,h2,h3,h4⟩ := of_tables A B (fun _ _ => 0) (fun _ _ => 0) A0 A5 (fun _ _ => 0) rfl rfl (by simp)
  --> h1 : (square 5 (ga a) + square 5 (ga b))⁻¹ = square 5 A5
  --> h2 : centre (square 5 (ga a)) (square 5 (ga b)) (points 5 fun x x_1 => 0) (points 5 fun x x_1 => 0) = points 5 fun x x_1 => 0
  --> h3 : overlap (square 5 (ga a)) (square 5 (ga b)) (points 5 fun x x_1 => 0) (points 5 fun x x_1 => 0) = Real.exp (∑ i ∈ range 5, ∑ k ∈ range 3, (0 - 0) * ∑ j ∈ range 5, ga a i j * (0 - 0)) * √(Real.pi ^ 5 / ∏ k ∈ range 5, eliminate A0 k k k) ^ 3
  --> h4 : ∀ (i : Fin 5), kineticRatio (square 5 (ga a)) (square 5 (ga b)) (points 5 fun x x_1 => 0) (points 5 fun x x_1 => 0) i = 3 * ∑ j ∈ range 5, ga a (↑i) j * ∑ l ∈ range 5, A5 j l * ga b (↑i) l - 2 * ∑ k ∈ range 3, (∑ j ∈ range 5, ga a (↑i) j * (0 - 0)) ^ 2
  have K : (square 5 A5).PosDef := h1 ▸ (A.add B).inv
  have d : ∏ k ∈ range 5, eliminate A0 k k k = A0 0 0 * A1 1 1 * A2 2 2 * A3 3 3 * A4 4 4 := by
    simp only [prod_range_succ, prod_range_zero, one_mul]; /-> ⊢ eliminate A0 0 0 0 * eliminate A0 1 1 1 * eliminate A0 2 2 2 * eliminate A0 3 3 3 * eliminate A0 4 4 4 = … -/ rfl
  clear_value A5 A4 A3 A2 A1 A0
  have v : avg (square 5 A5) (points 5 fun _ _ => 0) particles.potential = ∑ i ∈ range 5, ∑ j ∈ range 5, if j < i then chg i * chg j * qm_avg_inv (A5 i i - A5 i j - A5 j i + A5 j j) 0 else 0 := by
    rw [pot, avg_sum K _ fun _ _ => by fun_prop, sum_range]
    --> ⊢ (∑ i, avg (square 5 A5) (points 5 fun x x_1 => 0) fun x => ∑ j < i, qq i * qq j / ‖x i - x j‖) = ∑ i, ∑ j ∈ range 5, if j < ↑i then chg ↑i * chg j * qm_avg_inv (A5 ↑i ↑i - A5 (↑i) j - A5 j ↑i + A5 j j) 0 else 0
    refine sum_congr rfl fun i _ => ?_
    --> i : Fin 5;  x✝ : i ∈ univ  ⊢ (avg (square 5 A5) (points 5 fun x x_1 => 0) …) = …
    rw [avg_sum K _ fun _ _ => by fun_prop, sum_range, ← sum_filter]
    --> ⊢ (∑ i_1 < i, avg (square 5 A5) (points 5 fun x x_1 => 0) fun x => qq i * qq i_1 / ‖x i - x i_1‖) = ∑ a with ↑a < ↑i, chg ↑i * chg ↑a * qm_avg_inv (A5 ↑i ↑i - A5 ↑i ↑a - A5 ↑a ↑i + A5 ↑a ↑a) 0
    refine sum_congr (by ext; simp) fun j hj => ?_
    --> j : Fin 5;  hj : j ∈ {a | ↑a < ↑i}
    --> ⊢ (avg (square 5 A5) (points 5 fun x x_1 => 0) fun x => qq i * qq j / ‖x i - x j‖) = chg ↑i * chg ↑j * qm_avg_inv (A5 ↑i ↑i - A5 ↑i ↑j - A5 ↑j ↑i + A5 ↑j ↑j) 0
    rw [avg_pair K _ _ (ne_of_gt (by simpa using hj))]
    --> ⊢ qq i * qq j * qm_avg_inv (square 5 A5 i i - square 5 A5 i j - square 5 A5 j i + square 5 A5 j j) (‖points 5 (fun x x_1 => 0) i - points 5 (fun x x_1 => 0) j‖ ^ 2) = …
    simp [chq, square, points]
  --> v : avg (square 5 A5) (points 5 fun x x_1 => 0) particles.potential = ∑ i ∈ range 5, ∑ j ∈ range 5, if j < i then chg i * chg j * qm_avg_inv (A5 i i - A5 i j - A5 j i + A5 j j) 0 else 0
  have m (i : Fin 5) : particles.mass i = if i.1 = 0 then 966.1 else if i.1 = 1 then 1836.15267 else 3670.48297 := by fin_cases i <;> rfl
  rw [form_gauss wpot A B, integral_gauss_mul A B, h1, h2, h3, d, v]
  simp only [h4, m, sub_self, mul_zero, zero_mul, sum_const_zero, Real.exp_zero, one_mul, zero_pow two_ne_zero, sub_zero, sum_range]
  ring
lemma upper (h : Up.Facts) : particles.groundEnergy < eu := by
  have P (a) (ha : a ∈ range gn) : (square 5 (ga a)).PosDef :=
    posDef_square (by norm_num) (h.1 a (mem_range.1 ha)).1 (h.1 a (mem_range.1 ha)).2
  have T (a ha) := trial_gauss (P a ha) (points 5 fun _ _ => 0)
  --> T : ∀ a ∈ range gn, Trial (gauss (square 5 (ga a)) (points 5 fun x x_1 => 0))
  apply reg.groundEnergy_lt (adm (Trial.sum (range gn) fun a ha => (T a ha).const_mul (gc a)))
  --> ⊢ (particles.energy fun x => ∑ i ∈ range gn, gc i * gauss (square 5 (ga i)) (points 5 fun x x_1 => 0) x) < eu * ∫ (x : Config 5), (∑ i ∈ range gn, gc i * gauss (square 5 (ga i)) (points 5 fun x x_1 => 0) x) ^ 2
  simp only [sq]
  --> ⊢ … < eu * ∫ (x : Config 5), … * ∑ i ∈ range gn, gc i * gauss (square 5 (ga i)) (points 5 fun x x_1 => 0) x
  rw [← form_self, form_sum_sum wpot _ _ _ _ T T, integral_sum_mul_sum _ _ _ _ fun a ha b hb => ((T a ha).mul_tempered (T b hb).tempered).integrable, ← sub_neg]
  --> ⊢ ∑ i ∈ range gn, ∑ j ∈ range gn, gc i * form particles (gauss (square 5 (ga i)) (points 5 fun x x_1 => 0)) (gauss (square 5 (ga j)) (points 5 fun x x_1 => 0)) * gc j - eu * ∑ i ∈ range gn, ∑ j ∈ range gn, (gc i * ∫ (x : Config 5), … * gauss (square 5 (ga j)) (points 5 fun x x_1 => 0) x) * gc j < 0
  refine lt_of_eq_of_lt ?_ h.2.1
  --> ⊢ … = ∑ a ∈ range gn, ∑ b ∈ range gn, gc a * gel a b * gc b
  simp only [mul_sum, ← sum_sub_distrib]
  --> ⊢ ∑ x ∈ range gn, ∑ x_1 ∈ range gn, (gc x * form particles (gauss (square 5 (ga x)) (points 5 fun x x_2 => 0)) (gauss (square 5 (ga x_1)) (points 5 fun x x_2 => 0)) * gc x_1 - eu * ((gc x * ∫ (x_2 : Config 5), gauss (square 5 (ga x)) (points 5 fun x x_3 => 0) x_2 * gauss (square 5 (ga x_1)) (points 5 fun x x_3 => 0) x_2) * gc x_1)) = …
  exact sum_congr rfl fun a ha => sum_congr rfl fun b hb => by rw [gel_eq (P a ha) (P b hb)]; /-> a : ℕ;  ha : a ∈ range gn;  b : ℕ;  hb : b ∈ range gn  ⊢ (long) -/ ring
end W
end

-- Module Main
def Main.Facts : Prop :=
  (((Numerics.«cu») + (0.00001 : ℝ)) ≤ ((((4 : ℝ) * Real.pi) * ((0.999999 : ℝ) * (Numerics.«fv» (1 : ℕ) (3 : ℕ) (4 : ℕ) (0 : ℕ)))) * (723587637 : ℝ))) ∧
  True
theorem Facts.Ce (h : _root_.Facts) : Ce.Facts :=
  ⟨h.1, h.2.1, h.2.2.1, h.2.2.2.1, h.2.2.2.2.1, h.2.2.2.2.2.1, trivial⟩
theorem Facts.Up (h : _root_.Facts) : Up.Facts :=
  ⟨h.2.2.2.2.2.2.1, h.2.2.2.2.2.2.2.1, trivial⟩
theorem Facts.Main (h : _root_.Facts) : Main.Facts :=
  ⟨h.2.2.2.2.2.2.2.2.1, trivial⟩
section
namespace W
open QM Numerics Filter
lemma fin (H : Ce.Facts) (hE : particles.groundEnergy < eu) {U : ℝ} (hU : cu + 0.00001 ≤ 4*Real.pi*(0.999999 * fv 1 3 4 0) * U) : quantity ∈ Set.Icc 0 U := by
  have E : ∀ᶠ a in atTop, particles.groundValue (mean fun x => de a ‖x 1 - x 4‖) ∈ Set.Icc 0 U := by
    filter_upwards [narrow H, eventually_gt_atTop 0] with a n a0
    --> a : ℝ;  n : ∀ r > 0, 0.999999 * fv 1 3 4 0 * de a r ≤ pl 1 3 4 r * de a r + 1e-9;  a0 : 0 < a
    have K {S : Set ℝ} (a : 0 ∈ S) (b : ∀ c ∈ S, c ≤ U) : sSup S ∈ Set.Icc 0 U := ⟨le_csSup ⟨U,b⟩ a, csSup_le ⟨0,a⟩ b⟩
    refine K ⟨1, one_pos, fun ψ _ _ => integral_nonneg fun x => mul_nonneg (de0 _ _) (sq_nonneg _)⟩ fun c hc => ?_
    --> c : ℝ
    --> hc : c ∈ {a_1 | ∃ ε > 0, ∀ (ψ : (Fin 5 → Space) → ℝ), particles.IsState ψ → particles.energy ψ ≤ particles.groundEnergy + ε → a_1 ≤ mean (fun x => de a ‖x 1 - x 4‖) ψ}
    --> ⊢ c ≤ U
    obtain ⟨G,p,p',tG,R,d,G0,G1,G2,⟨L,hL⟩,hV⟩ := exG H a0
    --> G p p' : ℝ → ℝ;  tG : Tempered G;  R : Rad p p';  d : ∀ (r : ℝ), HasDerivAt G (-p r) r
    --> G0 : ∀ r ≥ 0, 0 ≤ G r;  G1 : ∀ (r : ℝ), gx 1 nc ≤ r → G r = 0;  G2 : ∀ r ≥ 0, G r ≤ G 0
    --> hV : ∀ r > 0, 4 * Real.pi * (pl 1 3 4 r * de a r) - max 0 (2 * pl 1 3 3 r * pl 1 3 4 r - deriv (pl 1 3 4) r) / r ^ 2 ≤ dv p p' r - 2 * pl 1 3 3 r * p r
    --> L : NNReal;  hL : LipschitzOnWith L G (Set.Ici 0)
    have p0 : 0 < fv 1 3 4 0 := H.2.2.2.2.1.2.2.1
    set A := 4*Real.pi*(0.999999 * fv 1 3 4 0) with hA
    have A0 : 0 < A := by positivity
    have l : LipschitzWith _ fun x : Cf => ‖x 1 - x 4‖ := lipschitzWith_one_norm.comp ((ContinuousLinearMap.proj 1 : Cf →L[ℝ] Space) - ContinuousLinearMap.proj 4).lipschitz
    --> l : LipschitzWith (1 * ‖ContinuousLinearMap.proj 1 - ContinuousLinearMap.proj 4‖₊) fun x => ‖x 1 - x 4‖
    have l2 : LipschitzWith _ fun x : Cf => G ‖x 1 - x 4‖ := lipschitzOnWith_univ.1 (hL.comp l.lipschitzOnWith fun x _ => norm_nonneg (x 1 - x 4))
    --> l2 : LipschitzWith (L * (1 * ‖ContinuousLinearMap.proj 1 - ContinuousLinearMap.proj 4‖₊)) fun x => G ‖x 1 - x 4‖
    have k0 := half_pos kr0
    --> k0 : 0 < krel / 2
    have : A*c - 0.00001 ≤ cu := by
      apply stepB' H (hE.trans H.2.2.2.2.1.2.2.2)
      --> ⊢ ∀ᶠ (ψ : (Fin 5 → Space) → ℝ) in nearGround particles, A * c - 1e-5 ≤ mean (fun x => ww ‖x 1 - x 4‖) ψ
      filter_upwards [eventually_nearGround.2 hc, nearGround_state hE, stat l2 (fun x => G2 _ (norm_nonneg _)) (η := krel/2*1e-6) (mul_pos k0 (by norm_num))] with ψ h1 h2 h3
      --> ψ : Config 5 → ℝ;  h1 : c ≤ mean (fun x => de a ‖x 1 - x 4‖) ψ
      --> h2 : particles.IsState ψ ∧ particles.energy ψ < eu
      --> h3 : ∫ (x : Cf), FI (fun x => G ‖x 1 - x 4‖) ψ x ≤ krel / 2 * 1e-6
      have T := (tst h2.1).trial
      --> T : Trial ψ
      have w := (sl (sde a0) 1 4).weight.const_mul A
      --> w : Weight fun x => A * de a ‖x 1 - x 4‖
      have s := stepA H hE tG R d G0 G1 (V := fun r => A * de a r - 1e-6 - ww r) ((w.sub (.const _)).sub (www H 4)) (fun r r0 => by
        --> r : ℝ;  r0 : r > 0  ⊢ A * de a r - 1e-6 - ww r ≤ dv p p' r - 2 * pl 1 3 3 r * p r
        refine le_trans (sub_le_sub_right ?_ _) (hV r r0)
        --> ⊢ A * de a r - 1e-6 ≤ 4 * Real.pi * (pl 1 3 4 r * de a r)
        have := mul_le_mul_of_nonneg_left (n r r0) Real.pi_pos.le
        --> this : Real.pi * (0.999999 * fv 1 3 4 0 * de a r) ≤ Real.pi * (pl 1 3 4 r * de a r + 1e-9)
        rw [hA]; linarith [Real.pi_le_four]) (tst h2.1)
      --> s : krel / 2 * mean (fun x => A * de a ‖x 1 - x 4‖ - 1e-6 - ww ‖x 1 - x 4‖) ψ ≤ ∫ (x : Cf), FI (fun x => G ‖x 1 - x 4‖) ψ x
      have s := le_of_mul_le_mul_left (s.trans h3) k0
      --> s : mean (fun x => A * de a ‖x 1 - x 4‖ - 1e-6 - ww ‖x 1 - x 4‖) ψ ≤ 1e-6
      simp only [mean, sub_mul] at s h1 ⊢
      --> h1 : c ≤ ∫ (x : Fin 5 → Space), de a ‖x 1 - x 4‖ * ψ x ^ 2
      --> s : ∫ (x : Fin 5 → Space), A * de a ‖x 1 - x 4‖ * ψ x ^ 2 - 1e-6 * ψ x ^ 2 - ww ‖x 1 - x 4‖ * ψ x ^ 2 ≤ 1e-6
      --> ⊢ A * c - 1e-5 ≤ ∫ (x : Fin 5 → Space), ww ‖x 1 - x 4‖ * ψ x ^ 2
      rw [integral_sub ((iw w T).sub' (iw (.const _) T)) (iw (www H 4) T), integral_sub (iw w T) (iw (.const _) T)] at s
      --> s : ((∫ (a_1 : Cf), A * de a ‖a_1 1 - a_1 4‖ * ψ a_1 ^ 2) - ∫ (a : Cf), 1e-6 * ψ a ^ 2) - ∫ (a : Cf), ww ‖a 1 - a 4‖ * ψ a ^ 2 ≤ 1e-6
      simp only [mul_assoc A, integral_const_mul, h2.1.2.2.2] at s
      --> s : (A * ∫ (a_1 : Cf), de a ‖a_1 1 - a_1 4‖ * ψ a_1 ^ 2) - 1e-6 * 1 - ∫ (a : Cf), ww ‖a 1 - a 4‖ * ψ a ^ 2 ≤ 1e-6
      linarith [mul_le_mul_of_nonneg_left h1 A0.le]
    exact le_of_mul_le_mul_left (by linarith) A0
  have lo := E.mono fun _ h => h.1
  --> lo : ∀ᶠ (x : ℝ) in atTop, 0 ≤ particles.groundValue (mean fun x_1 => de x ‖x_1 1 - x_1 4‖)
  have hi := E.mono fun _ h => h.2
  --> hi : ∀ᶠ (x : ℝ) in atTop, particles.groundValue (mean fun x_1 => de x ‖x_1 1 - x_1 4‖) ≤ U
  exact ⟨le_limsup_of_frequently_le lo.frequently (isBoundedUnder_of_eventually_le hi), limsup_le_of_le (isCoboundedUnder_le_of_eventually_le _ lo) hi⟩
end W
theorem main : Facts → Claim (0) ∧ ¬Claim (723587637.1) := fun h => by
  --> ⊢ Claim 0 ∧ ¬Claim 723587637.1
  have := W.fin h.Ce (W.upper h.Up) (U := 723587637) h.Main.1
  --> this : quantity ∈ Set.Icc 0 723587637
  exact ⟨this.1, not_le.2 (this.2.trans_lt (by norm_num))⟩
end
```
